# One-dimensional soft-Coulomb helium by finite elements: bounds proved in Lean

## Problem

I want a rigorous lower bound on the ground-state energy of the one-dimensional helium atom with softened Coulomb forces, the standard model of double ionization in strong laser fields. Two electrons move on a line. In atomic units, each has the kinetic energy −½ d²/dx² and the potential −2/√(x² + 1), and at a distance d they repel with the energy 1/√(d² + 1). The known value, from my own calculation on a fine grid, is -2.23825782 hartree.

Please use Neumann bracketing to reduce the problem to a bounded region, and there a discretization with a guaranteed lower bound: finite elements or piecewise polynomials whose projection error has an explicit constant, as in the work of Weinberger, of Carstensen and Gedicke, and of Liu. Don't refine the result with Temple's or Lehmann's inequality. I want the tightest bound that this approach can give.

## Result

The exact value is -2.23825782410837967335576492410376327376640099829750778419332577336113496945600… The proved lower and upper bounds agree to 238 decimal places. The bounds differ by 4.1e-240 of the size of the lower one. The known value quoted above is only approximate. The proof may go beyond the method asked for, which alone could give a much weaker bound.

## The claim in Lean 4

```lean
import Mathlib

open MeasureTheory

/-- The kinetic energy of two electrons on a line. -/
noncomputable def kinetic (ψ : ℝ × ℝ → ℝ) : ℝ :=
  ∫ x, (fderiv ℝ ψ x (1, 0) ^ 2 + fderiv ℝ ψ x (0, 1) ^ 2) / 2

/-- The charge of the nucleus. -/
noncomputable def Z : ℝ := 2

/-- The length over which the Coulomb potential is smoothed. -/
noncomputable def softening : ℝ := 1

noncomputable def softCoulomb (d : ℝ) : ℝ := 1 / √(d ^ 2 + softening ^ 2)

noncomputable def potential (x : ℝ × ℝ) : ℝ :=
  softCoulomb (x.1 - x.2) - Z * softCoulomb x.1 - Z * softCoulomb x.2

/-- Every state has energy at least `bound`.
The electrons have opposite spins, so `ψ` need have no symmetry. -/
def Claim (bound : ℝ) : Prop :=
  ∀ ψ : ℝ × ℝ → ℝ, ContDiff ℝ (⊤ : ℕ∞) ψ → HasCompactSupport ψ →
    bound * ∫ x, ψ x ^ 2 ≤ kinetic ψ + ∫ x, potential x * ψ x ^ 2
```

## Numerical facts

These assertions were checked in ball arithmetic. The proof assumes them, as the proposition `Facts` about exact real numbers, with their definitions in the namespace `Numerics`. A body of `...` stands for an array in the certificate.

```python
# Neumann bracketing and hp finite elements with a guaranteed lower bound. See solver/README.md.
bits = 896
charge = real(2)
soft = real(1)
lower = -2.238257824108379673355764924103763273766400998297507784193325773361134969456005721913247200872124551667944881925731160099795718333248265396763788075334334417424519150014204477503152845389234668326031276014084402005059991725350020421523392955462118
upper = -2.238257824108379673355764924103763273766400998297507784193325773361134969456005721913247200872124551667944881925731160099795718333248265396763788075334334417424519150014204477503152845389234668326031276014084402005059991725350020421523392946273117

def size(i: Nat) -> Nat: ...
nNum = size(0)       # long numbers in the data
maxI = size(1)       # most intervals in a mesh
maxP = size(2)       # most Legendre modes in an interval
terms = size(3) + 2  # Taylor terms in the bound on the Legendre coefficients of the potential
nSeries = size(4)

@table(4096)
def half(k: Nat) -> Real:
    return (1 / 2) ** k

tiny = half(size(5))  # covers rounding

# Long binary fractions, stored as bytes.
def digit(q: Nat) -> Nat: ...
def numLen(q: Nat) -> Nat: ...
def numExp(q: Nat) -> Nat: ...

@table(nNum)
def numStart(q: Nat) -> Nat:
    return 0 if q == 0 else numStart(q - 1) + numLen(q - 1)

@table(nNum)
def num(q: Nat) -> Real:
    return 0 if numLen(q) == 0 else (sum(digit(numStart(q) + k) * half(8 * k + 8) for k in range(numLen(q))) - half(1)) * half(8 * numExp(q)) / half(8 * numLen(q))

# ---------------------------------------------------------------- The mesh
# The coordinates (s, t) are the two gaps between the three particles.
# In sector k = 0, (x, y) = (s, -t). In sector k = 1, (x, y) = (s + t, t). Sector k has mesh 0 in s, and mesh k in t.
# Interval i of mesh m is the image of [-1, 1] under x -> mid + rad x / (1 - bend x). On it, the finite element
# functions are (1 - bend x) times the polynomials in x of degree below deg(m, i).
def cells(m: Nat) -> Nat: ...
def node(m: Nat, i: Nat) -> Real: ...
def deg(m: Nat, i: Nat) -> Nat: ...
def bend(m: Nat, i: Nat) -> Real: ...
assert all(0 < cells(m) and node(m, 0) == 0 and all(node(m, i) < node(m, i + 1) and 3 <= deg(m, i) and deg(m, i) <= maxP for i in range(cells(m))) for m in range(2))

def mid(m: Nat, i: Nat) -> Real:
    return (node(m, i) + node(m, i + 1)) / 2 - bend(m, i) * (node(m, i + 1) - node(m, i)) / 2

@table(2, maxI)
def rad(m: Nat, i: Nat) -> Real:
    return (node(m, i + 1) - node(m, i)) / 2 * (1 - bend(m, i) ** 2)

def coulomb(x: Real) -> Real:
    return 1 / sqrt(x ** 2 + soft ** 2)

# The charge product for the distance s, t or s + t.
def pairCharge(k: Nat, d: Nat) -> Real:
    return 1 if d + 2 * k == 2 else -charge

def inside(m: Nat) -> Nat:
    return cells(m)

def chg(k: Nat, i: Nat, j: Nat, d: Nat) -> Real:
    return pairCharge(k, d)

def level(k: Nat, i: Nat, j: Nat) -> Real:
    return lower

# ---------------------------------------------------------------- Gauss points, which need only be nearly exact
def ruleStart(m: Nat, i: Nat) -> Nat: ...

def angle(m: Nat, i: Nat, a: Nat) -> Real:
    return num(ruleStart(m, i) + a) if a < deg(m, i) else 0

def roughWeight(m: Nat, i: Nat, a: Nat) -> Real:
    return num(ruleStart(m, i) + deg(m, i) + a) if a < deg(m, i) else 0

@table(2, maxI, maxP)
def gw(m: Nat, i: Nat, a: Nat) -> Real:
    return abs(roughWeight(m, i, a) * (1 - tiny))

@table(2, maxI, maxP)
def point(m: Nat, i: Nat, a: Nat) -> Real:
    return mid(m, i) + rad(m, i) * (cos(angle(m, i, a)) / (1 - bend(m, i) * cos(angle(m, i, a))))

# The factor 1 - bend x at the left end, at the right end, and at Gauss point a - 2.
@table(2, maxI, maxP + 2)
def taper(m: Nat, i: Nat, a: Nat) -> Real:
    return 1 - bend(m, i) * (2 * real(a) - 1 if a < 2 else cos(angle(m, i, a - 2)))

# P_n(cos x) is the sum of cosCoef(n, k) cos((n - 2k) x).
@table(2 * maxP, 2 * maxP)
def cosCoef(n: Nat, k: Nat) -> Real:
    return 0 if n < k else 1 if n == 0 else ((2 * real(n) - 1) / 2 * cosCoef(n - 1, k) + (0 if k == 0 else (2 * real(n) - 1) / 2 * cosCoef(n - 1, k - 1) - (real(n) - 1) * cosCoef(n - 2, k - 1))) / n

@table(2, maxI, maxP, 2 * maxP)
def cosine(m: Nat, i: Nat, a: Nat, n: Nat) -> Real:
    return cos(n * angle(m, i, a))

# P_n at Gauss point a.
@table(2, maxI, maxP, 2 * maxP)
def lv(m: Nat, i: Nat, a: Nat, n: Nat) -> Real:
    return sum(cosCoef(n, k) * cosine(m, i, a, (n - 2 * k) + (2 * k - n)) for k in range(n + 1)) if a < deg(m, i) and n < 2 * deg(m, i) else 0

@table(2, maxI)
def quadErr(m: Nat, i: Nat) -> Real:
    return sum((2 * real(n) + 1) * abs(sum(gw(m, i, a) * lv(m, i, a, n) for a in range(deg(m, i))) - (real(1) if n == 0 else 0)) for n in range(2 * deg(m, i)))

@table(2, maxI, maxP, maxP)
def gram(m: Nat, i: Nat, n: Nat, k: Nat) -> Real:
    return sum(gw(m, i, a) * lv(m, i, a, n) * lv(m, i, a, k) for a in range(deg(m, i)))

def legNorm(n: Nat, k: Nat) -> Real:
    return 1 / (2 * real(n) + 1) if n == k else 0

# The checker runs a loop in parallel if it has at least eight steps.
manyI = cells(0) + cells(1) + 8
assert all(cells(m) <= i or (psd(deg(m, i), lambda n, k: legNorm(n, k) - gram(m, i, n, k)) and psd(deg(m, i), lambda n, k: gram(m, i, n, k) - (1 - 2 * tiny) * legNorm(n, k))) for i in range(manyI) for m in range(2))

# ---------------------------------------------------------------- What the discretization must give up
# The coefficient of P_n in x^a.
@table(terms, terms + 1)
def powLeg(a: Nat, n: Nat) -> Real:
    return 0 if a < n else 1 if a == 0 else powLeg(a - 1, n - 1) * n / (2 * real(n) - 1) + powLeg(a - 1, n + 1) * (real(n) + 1) / (2 * real(n) + 3)

# Along a line, the potential is a constant of at least least(m), plus Coulomb terms of total charge at most strength.
# Their Taylor coefficients in x decay like ratio^k.
def strength(m: Nat) -> Real: ...
def least(m: Nat) -> Real: ...
def ratio(m: Nat, i: Nat) -> Real: ...
assert all(0 <= bend(m, i) and bend(m, i) <= ratio(m, i) and ratio(m, i) <= 1 / 2 and (rad(m, i) - bend(m, i) * mid(m, i)) ** 2 + (soft * bend(m, i)) ** 2 <= ratio(m, i) ** 2 * (mid(m, i) ** 2 + soft ** 2) for m in range(2) for i in range(cells(m)))

@table(2, maxI, terms)
def decay(m: Nat, i: Nat, k: Nat) -> Real:
    return ratio(m, i) ** k

# Bounds their Legendre coefficients, up to the remainder.
@table(2, maxI, terms)
def amp(m: Nat, i: Nat, n: Nat) -> Real:
    return strength(m) * (coulomb(mid(m, i)) * sum(decay(m, i, k) * abs(powLeg(k, n) - bend(m, i) * powLeg(k + 1, n)) for k in range(terms - 1)))

@table(2, maxI)
def remainder(m: Nat, i: Nat) -> Real:
    return strength(m) * (coulomb(mid(m, i)) * (9 * real(terms - 1) * decay(m, i, terms - 1)))

@table(2, maxI, 2 * maxP + 1)
def ampTail(m: Nat, i: Nat, r: Nat) -> Real:
    return sum((amp(m, i, n) if r <= n else 0) for n in range(terms))

# Bounds the quadrature error of the potential between modes n and k. The index deg stands for the projection error.
def pairErr(m: Nat, i: Nat, n: Nat, k: Nat) -> Real:
    return (real(2) if n < deg(m, i) and k < deg(m, i) else 1) * (remainder(m, i) + ampTail(m, i, 2 * deg(m, i) - (n + k))) + quadErr(m, i) * (2 * real(deg(m, i))) * ampTail(m, i, 0)

# The weights in Young's inequality, and the resulting penalty on each mode.
def young(m: Nat, i: Nat, n: Nat) -> Real: ...
def pen(m: Nat, i: Nat, n: Nat) -> Real: ...
assert all(0 < young(m, i, n) and 0 <= pen(m, i, n) and sum(pairErr(m, i, n, k) * (young(m, i, n) / young(m, i, k)) for k in range(deg(m, i) + 1)) <= pen(m, i, n) for m in range(2) for i in range(cells(m)) for n in range(deg(m, i) + 1))

# The explicit constants in the projection error. Its square is at most byGradient times that of the unresolved
# derivative, plus byTop times that of the two highest modes. (If bend = 0, the sharp constant is plain.)
def youngSplit(m: Nat, i: Nat) -> Real: ...

def plain(m: Nat, i: Nat) -> Real:
    return 4 / (4 * real(deg(m, i)) ** 2 - 1)

def coercive(m: Nat, i: Nat) -> Real:
    return (1 - bend(m, i)) ** 4 - 21 * (1 + youngSplit(m, i)) * plain(m, i) * bend(m, i) ** 2

def byGradient(m: Nat, i: Nat) -> Real:
    return 9 / 8 * (1 + youngSplit(m, i)) * plain(m, i) / coercive(m, i)

def byTop(m: Nat, i: Nat) -> Real:
    return (4 * (1 + 1 / youngSplit(m, i)) + 21 * (1 + youngSplit(m, i)) * plain(m, i)) * bend(m, i) ** 2 / coercive(m, i)

# The kinetic energy pays for theta times the squared projection error. That covers the penalty on it, and leaves
# hold for its first two modes. The small constant baseline is moved from the potential to the stiffness matrix.
def theta(m: Nat, i: Nat) -> Real: ...
def hold(m: Nat, i: Nat) -> Real: ...
def baseline() -> Real: ...
assert 0 <= baseline() and all(0 < youngSplit(m, i) and 0 < coercive(m, i) and 0 <= hold(m, i) and 0 <= theta(m, i) and pen(m, i, deg(m, i)) + hold(m, i) - least(m) <= theta(m, i) for m in range(2) for i in range(cells(m)))

def spent(m: Nat, i: Nat) -> Real:
    return theta(m, i) * byGradient(m, i)

@table(2, maxI, maxP + 2)
def mass(m: Nat, i: Nat, n: Nat) -> Real:
    return baseline() - pen(m, i, n) - 2 * tiny * abs(least(m)) - (0 if n < deg(m, i) - 2 else theta(m, i) * byTop(m, i)) if n < deg(m, i) else hold(m, i)

# There are three families f of lines through the Gauss points: along s in sector 0 (those along t are mirror
# images), along s in sector 1, and along t in sector 1. A line runs along mesh f // 2, at a point of mesh f % 2.
# In sector 1 the kinetic energy is 3/10 u_s^2 + 1/7 u_t^2 + 5/14 (7/5 u_s - u_t)^2.
def part(f: Nat) -> Real:
    return 1 / 2 if f == 0 else 3 / 10 if f == 1 else 1 / 7

def stiff(f: Nat, i: Nat) -> Real:
    return part(f) / rad(f // 2, i) ** 2

# What is left of the stiffness on mode n of the derivative.
@table(3, maxI, maxP + 1)
def kept(f: Nat, i: Nat, n: Nat) -> Real:
    return stiff(f, i) - (0 if n < deg(f // 2, i) - 1 else spent(f // 2, i))

assert all(spent(f // 2, i) <= stiff(f, i) for f in range(3) for i in range(cells(f // 2)))

# Whether the potential z0 v(s) + z1 v(t) + z2 v(s + t) - e fits the bounds above.
def misfit(k: Nat, z0: Real, z1: Real, z2: Real, e: Real) -> Real:
    return max(max(abs(z0) - strength(0), abs(z1) - strength(k)) + abs(z2), max(least(0) - min(0, z1 / soft), least(k) - min(0, z0 / soft)) + e + 2 * baseline())

assert all(misfit(k, chg(k, i, j, 0), chg(k, i, j, 1), chg(k, i, j, 2), level(k, i, j)) <= 0 for k in range(2) for i in range(cells(0)) for j in range(cells(k)))

# ---------------------------------------------------------------- The stiffness matrix of an interval
# Unknowns 0 and 1 are the values at its ends. Unknown c + 2 is the coefficient of P_c, for c < deg + 2.
# In the nodal basis, the values at the Gauss points replace the first deg coefficients.
def dofs(m: Nat, i: Nat) -> Nat:
    return deg(m, i) + 4

# slope(n, .) gives the mean of u' P_n.
@table(maxP + 1, maxP + 2)
def slope(n: Nat, c: Nat) -> Real:
    return -(-1) ** n / 2 if c == 0 else 1 / 2 if c == 1 else -1 if c < n + 2 and (n + c) % 2 == 1 else 0

@table(maxP + 4, 2)
def ladder(n: Nat, up: Nat) -> Real:
    return n / (2 * real(n) - 1) if up == 0 else (real(n) + 1) / (2 * real(n) + 3)

# Coefficient n of (1 - bend x) u, from the coefficients n - 1, n and n + 1 of u.
def tapered(m: Nat, i: Nat, n: Nat, below: Real, same: Real, above: Real) -> Real:
    return same - bend(m, i) * (ladder(n, 0) * below + ladder(n, 1) * above)

def kron(c: Nat, d: Nat) -> Real:
    return real(1) if c == d else 0

# Unknown c of (1 - bend x) u and of (1 - bend x)^2 u, from unknown d of u.
@table(2, maxI, maxP + 4, maxP + 4)
def once(m: Nat, i: Nat, d: Nat, c: Nat) -> Real:
    return taper(m, i, c) * kron(c, d) if c < 2 else tapered(m, i, c - 2, kron(c - 3 + 2, d), kron(c, d), kron(c + 1, d))

@table(2, maxI, maxP + 4, maxP + 2)
def twice(m: Nat, i: Nat, d: Nat, c: Nat) -> Real:
    return taper(m, i, c) * once(m, i, d, c) if c < 2 else tapered(m, i, c - 2, once(m, i, d, c - 3 + 2), once(m, i, d, c), once(m, i, d, c + 1))

# Moment n of the derivative.
@table(2, maxI, maxP + 4, maxP + 1)
def gradMoment(m: Nat, i: Nat, d: Nat, n: Nat) -> Real:
    return sum(slope(n, c) * twice(m, i, d, c) for c in range(deg(m, i) + 2)) + bend(m, i) / (2 * real(n) + 1) * once(m, i, d, n + 2)

@table(3, maxI, maxP + 1)
def modeWeight(f: Nat, i: Nat, n: Nat) -> Real:
    return kept(f, i, n) * (2 * real(n) + 1)

@table(3, maxI, maxP + 4, maxP + 4)
def modal(f: Nat, i: Nat, c: Nat, d: Nat) -> Real:
    return sum(modeWeight(f, i, n) * gradMoment(f // 2, i, c, n) * gradMoment(f // 2, i, d, n) for n in range(deg(f // 2, i) + 1)) + (mass(f // 2, i, c - 2) / (2 * real(c - 2) + 1) if 2 <= c and c == d else 0)

assert all(cells(f // 2) <= i or psd(dofs(f // 2, i), lambda c, d: modal(f, i, c, d)) for i in range(manyI) for f in range(3))

@table(2, maxI, maxP + 4, maxP + 4)
def toNodal(m: Nat, i: Nat, a: Nat, c: Nat) -> Real:
    return (lv(m, i, a - 2, c - 2) if 2 <= c and c < deg(m, i) + 2 else 0) if 2 <= a and a < deg(m, i) + 2 else kron(a, c)

@table(2, maxI, maxP + 4, maxP + 4)
def toModal(m: Nat, i: Nat, a: Nat, c: Nat) -> Real:
    return toNodal(m, i, a, c) * ((2 * c - 3) * roughWeight(m, i, a - 2) if 2 <= a and a < deg(m, i) + 2 else 1)

@table(3, maxI, maxP + 4, maxP + 4)
def halfNodal(f: Nat, i: Nat, a: Nat, d: Nat) -> Real:
    return sum(toModal(f // 2, i, a, c) * modal(f, i, d, c) for c in range(dofs(f // 2, i)))

# The lower triangle of the stiffness matrix in the nodal basis.
@table(3, maxI, maxP + 4, maxP + 4)
def nodal(f: Nat, i: Nat, a: Nat, b: Nat) -> Real:
    return 0 if a < b else (1 if a == b else 2) * sum(halfNodal(f, i, a, d) * toModal(f // 2, i, b, d) for d in range(dofs(f // 2, i))) - (0 if b < a else tiny / 8)

@table(3, maxI, maxP + 4, maxP + 4)
def halfBack(f: Nat, i: Nat, d: Nat, a: Nat) -> Real:
    return sum(nodal(f, i, a, b) * toNodal(f // 2, i, b, d) for b in range(dofs(f // 2, i)))

# The projected derivative at Gauss point a: from the coefficients, from the values, and the difference.
@table(2, maxI, maxP, maxP + 4)
def modalDiff(m: Nat, i: Nat, a: Nat, c: Nat) -> Real:
    return sum(real(2 * n + 1) * gradMoment(m, i, c, n) * lv(m, i, a, n) for n in range(deg(m, i)))

@table(2, maxI, maxP, maxP + 4)
def nodalDiff(m: Nat, i: Nat, a: Nat, b: Nat) -> Real:
    return sum(modalDiff(m, i, a, c) * toModal(m, i, b, c) for c in range(dofs(m, i)))

@table(2, maxI, maxP, maxP + 4)
def defect(m: Nat, i: Nat, a: Nat, c: Nat) -> Real:
    return modalDiff(m, i, a, c) - sum(nodalDiff(m, i, a, b) * toNodal(m, i, b, c) for b in range(dofs(m, i)))

@table(2, maxI, maxP)
def defectWeight(m: Nat, i: Nat, a: Nat) -> Real:
    return gw(m, i, a) / (tiny * rad(m, i) ** 2)

@table(3, maxI, maxP + 4, maxP + 4)
def conversion(f: Nat, i: Nat, c: Nat, d: Nat) -> Real:
    return modal(f, i, c, d) - sum(toNodal(f // 2, i, a, c) * halfBack(f, i, d, a) for a in range(dofs(f // 2, i))) - sum(defectWeight(f // 2, i, a) * defect(f // 2, i, a, c) * defect(f // 2, i, a, d) for a in range(deg(f // 2, i)))

assert all(cells(f // 2) <= i or psd(dofs(f // 2, i), lambda c, d: conversion(f, i, c, d)) for i in range(manyI) for f in range(3))

# ---------------------------------------------------------------- An approximate ground state
# The data has it as a Chebyshev series in asinh(s / soft) and asinh(t / soft). It is interpolated by a continuous
# finite element function. Shapes 0 and 1 are linear, and shape c + 2 is P_(c+2) - P_c.
def seriesSpan() -> Real: ...
def seriesLen(k: Nat, n: Nat) -> Nat: ...
def seriesStart(k: Nat, n: Nat) -> Nat: ...
def stageLen(k: Nat, g: Nat) -> Nat: ...
def keep(k: Nat, g: Nat, j: Nat) -> Nat: ...

@table(2, maxI, maxP + 2)
def phase(m: Nat, i: Nat, a: Nat) -> Real:
    x = (node(m, i + a) if a < 2 else point(m, i, a - 2)) / soft
    return 2 * arcsin(sqrt(log(x + sqrt(x ** 2 + 1)) / seriesSpan())) if i < inside(m) and a < deg(m, i) + 2 else 0

@table(2, maxI, nSeries, maxP)
def wave(m: Nat, i: Nat, n: Nat, a: Nat) -> Real:
    return cos(n * phase(m, i, a + 2))

@table(2, maxI, maxP, maxP)
def toShape(m: Nat, i: Nat, c: Nat, a: Nat) -> Real:
    return sum(toModal(m, i, a + 2, c + 2 + 2 * r) for r in range((deg(m, i) + 1 - c) // 2)) / taper(m, i, a + 2)

@table(2, maxI * maxP, nSeries)
def basis(m: Nat, g: Nat, n: Nat) -> Real:
    i = g // maxP
    c = g % maxP
    return 0 if inside(m) <= i or deg(m, i) <= c else cos(n * phase(m, i, c)) if c < 2 else sum(toShape(m, i, c, a) * wave(m, i, n, a) for a in range(deg(m, i)))

@table(2, maxI * maxP, nSeries)
def stage(k: Nat, g: Nat, n: Nat) -> Real:
    return sum(basis(0, g, l) * num(seriesStart(k, n) + l) for l in range(seriesLen(k, n))) if n < stageLen(k, g) else 0

def raw(k: Nat, g: Nat, h: Nat) -> Real:
    return sum(stage(k, g, n) * basis(k, h, n) for n in range(stageLen(k, g))) if h % maxP < keep(k, g, h // maxP) else 0

def shared(k: Nat, g: Nat, h: Nat) -> Real:
    return 0 if cells(0) * maxP <= g or cells(k) * maxP <= h else raw(0, max(g, h), min(g, h)) if k == 0 or h == 0 else raw(1, g, h)

def slot(i: Nat, c: Nat) -> Nat:
    return (i + c) * maxP if c < 2 else i * maxP + c

def rescale(m: Nat, i: Nat, c: Nat) -> Real:
    return 1 / taper(m, i, c) if c < 2 else 1

def coefAt(k: Nat, i: Nat, j: Nat, c: Nat, d: Nat) -> Real:
    return shared(k, slot(i, c), slot(j, d)) * rescale(k, j, d) * rescale(0, i, c) if c < deg(0, i) - 1 and d < deg(k, j) - 1 else 0

@table(2, maxI, maxI, maxP + 3, maxP + 3)
def coef(k: Nat, i: Nat, j: Nat, c: Nat, d: Nat) -> Real:
    return 0 if k == 0 and i < j else coefAt(k, i, j, c, d)

@table(2, maxI, maxP + 2, maxP)
def shape(m: Nat, i: Nat, a: Nat, c: Nat) -> Real:
    return (real(1) if a == c else 0) if a < 2 else (1 + (2 * real(c) - 1) * lv(m, i, a - 2, 1)) / 2 if c < 2 else lv(m, i, a - 2, c) - lv(m, i, a - 2, c - 2)

@table(2, maxI, maxI, maxP + 2, maxP)
def halfValue(k: Nat, i: Nat, j: Nat, b: Nat, c: Nat) -> Real:
    return 0 if (k == 0 and i < j) or deg(0, i) <= c or deg(k, j) + 2 <= b else sum(coef(k, i, j, c, d) * shape(k, j, b, d) for d in range(deg(k, j)))

@table(2, maxI, maxI, maxP + 2, maxP + 2)
def value(k: Nat, i: Nat, j: Nat, b: Nat, a: Nat) -> Real:
    return 0 if (k == 0 and i < j) or deg(0, i) + 2 <= a or deg(k, j) + 2 <= b else sum(halfValue(k, i, j, b, c) * shape(0, i, a, c) for c in range(deg(0, i)))

# ---------------------------------------------------------------- Splitting the finite element matrix
# The assembled matrix is too large to factor. We write it as a sum of small matrices, one for each line in each
# element, by sharing out the terms at the points where lines meet: tau, share and sigma. The proof holds for any
# choice of those. This one makes the positive vector phi nearly null for every line.
def ridgeCoef(n: Nat) -> Real: ...
def lift() -> Real: ...
def cut() -> Real: ...

@table(2, maxI, maxP + 2)
def ridge(m: Nat, i: Nat, a: Nat) -> Real:
    return sum(ridgeCoef(n) * cos(n * phase(m, i, a)) for n in range(size(6))) if (i + 1 if a == 1 else i) < inside(m) else 0

# Line (f, i, j, b) is the part in interval i of the line through Gauss point b of interval j.
def present(f: Nat, i: Nat, j: Nat, b: Nat, a: Nat) -> Nat:
    return 1 if i < cells(f // 2) and b < deg(f % 2, j) and a < deg(f // 2, i) + 2 else 0

@table(3, maxI, maxI, maxP, maxP + 2)
def phi(f: Nat, i: Nat, j: Nat, b: Nat, a: Nat) -> Real:
    return 0 if present(f, i, j, b, a) == 0 else (value(f // 2, j, i, a, b + 2) if f == 2 or (f == 0 and i < j) else value(f, i, j, b + 2, a)) + lift() * (1 + (0 if f == 1 else ridge(f // 2, i, a)) + (0 if f == 2 else ridge(f % 2, j, b + 2))) / (taper(f // 2, i, a) * taper(f % 2, j, b + 2))

@table(2, maxI, maxI, maxP, maxP)
def phiSlope(m: Nat, i: Nat, j: Nat, b: Nat, a: Nat) -> Real:
    return 0 if present(m + 1, i, j, b, a + 2) == 0 else sum(nodalDiff(m, i, a, c) * phi(m + 1, i, j, b, c) for c in range(deg(m, i) + 2)) / rad(m, i)

# A binary fraction within `enough` of x, by bisection. Unlike x, it has no rounding error.
def snap(fuel: Nat, k: Nat, x: Real, guess: Real, enough: Real) -> Real:
    return guess if fuel == 0 else guess if half(k) < enough else snap(fuel - 1, k + 1, x, guess + half(k) if guess < x else guess - half(k), enough)

@table(maxI, maxI, maxP, maxP)
def twistRatio(i: Nat, j: Nat, b: Nat, a: Nat) -> Real:
    u = 1 if present(1, i, j, b, a + 2) == 0 else phi(1, i, j, b, a + 2)
    x = (7 * phiSlope(0, i, j, b, a) - 5 * phiSlope(1, j, i, a, b)) / (10 * u)
    return x if half(20) < u else 32 * snap(2000, 1, (x + lift() * half(52) / (3 * u)) / 32, 0, lift() * half(52) / u)

@table(maxI, maxI, maxP, maxP)
def twist(i: Nat, j: Nat, b: Nat, a: Nat) -> Real:
    return twistRatio(i, j, b, a) * phi(1, i, j, b, a + 2)

def tau(f: Nat, i: Nat, j: Nat, b: Nat, a: Nat) -> Real:
    return 0 if f == 0 else twistRatio(i, j, b, a) if f == 1 else -5 * twistRatio(j, i, a, b) / 7

@table(2, maxI, maxI, maxP, maxP)
def drift(m: Nat, i: Nat, j: Nat, b: Nat, a: Nat) -> Real:
    return 2 * tau(m + 1, i, j, b, a) * gw(m, i, a) / rad(m, i)

@table(2, maxI, maxP + 4, maxP)
def adjoint(m: Nat, i: Nat, a: Nat, c: Nat) -> Real:
    return nodalDiff(m, i, c, a) * gw(m, i, c) / rad(m, i) * (1 if m == 0 else -5 / 7)

@table(3, maxI, maxP + 4, maxP + 2)
def symmetric(f: Nat, i: Nat, a: Nat, c: Nat) -> Real:
    return (nodal(f, i, a, c) + nodal(f, i, c, a)) / 2

# The line's matrix without its diagonal terms, applied to phi, and multiplied by phi.
def force(f: Nat, i: Nat, j: Nat, b: Nat, a: Nat) -> Real:
    m = f // 2
    return sum(symmetric(f, i, a, c) * phi(f, i, j, b, c) for c in range(deg(m, i) + 2)) + (0 if f == 0 else sum(adjoint(m, i, a, c) * twist(i, j, b, c) for c in range(deg(m, i))) if f == 1 else sum(adjoint(m, i, a, c) * twist(j, i, c, b) for c in range(deg(m, i))))

@table(3, maxI, maxI, maxP, maxP + 2)
def act(f: Nat, i: Nat, j: Nat, b: Nat, a: Nat) -> Real:
    return 0 if present(f, i, j, b, a) == 0 else phi(f, i, j, b, a) * (force(f, i, j, b, a) + (0 if f == 0 or a < 2 else drift(f // 2, i, j, b, a - 2) * phiSlope(f // 2, i, j, b, a - 2) * rad(f // 2, i) * half(1)))

@table(2, maxI, maxP)
def pointCoulomb(m: Nat, i: Nat, a: Nat) -> Real:
    return coulomb(point(m, i, a))

def pointPotential(k: Nat, i: Nat, j: Nat, b: Nat, a: Nat, z0: Real, z1: Real, z2: Real) -> Real:
    return z0 * pointCoulomb(0, i, a) + z1 * pointCoulomb(k, j, b) + z2 * coulomb(point(0, i, a) + point(k, j, b))

# What the two lines through a Gauss point have to share.
def budget(k: Nat, i: Nat, j: Nat, b: Nat, a: Nat) -> Real:
    return pointPotential(k, i, j, b, a, chg(k, i, j, 0), chg(k, i, j, 1), chg(k, i, j, 2)) - level(k, i, j) - 2 * baseline() - (10 / 7 + 2 * tiny) * tau(k, i, j, b, a) ** 2

@table(2, maxI, maxP)
def width(m: Nat, i: Nat, a: Nat) -> Real:
    return 2 * rad(m, i) * gw(m, i, a)

# The line through this Gauss point of the first interval collects what the lines across it have left over.
hub = deg(0, 0) // 2

def guard(f: Nat, i: Nat, j: Nat, b: Nat, a: Nat) -> Real:
    return half(813) * (phi(f, i, j, b, a + 2) + (half(24) if cut() < phi(f, i, j, b, a + 2) else 0)) * (1 / width(0, 0, hub) if i == 0 and a == hub or j == 0 and b == hub else 1)

@table(2, maxI, maxI, maxP, maxP)
def surplusAt(k: Nat, i: Nat, j: Nat, b: Nat, a: Nat) -> Real:
    return 0 if present(k, i, j, b, a + 2) == 0 or (k == 0 and i < j) else (budget(k, i, j, b, a) * phi(k, i, j, b, a + 2) ** 2 + act(k, i, j, b, a + 2) / gw(0, i, a) + act(2 * k, j, i, a, b + 2) / gw(k, j, b) - 3 * guard(k, i, j, b, a)) / 2

# An error that oscillates along one of the two lines, or sits near its ends, costs least if that line takes it.
@table(2, maxI, maxP)
def inland(m: Nat, i: Nat, a: Nat) -> Real:
    return (deg(m, i) * gw(m, i, a)) ** 6

@table(2, maxI, maxI, maxP, maxP)
def nearEnds(k: Nat, i: Nat, j: Nat, b: Nat, a: Nat) -> Real:
    return 0 if present(k, i, j, b, a + 2) == 0 else 2 * surplusAt(k, i, j, b, a) * inland(k, j, b) / (inland(0, i, a) + inland(k, j, b))

@table(2, maxI, maxI, maxP, maxP)
def alongS(k: Nat, i: Nat, j: Nat, b: Nat, a: Nat) -> Real:
    def across(c: Nat) -> Real:
        return nearEnds(k, i, j, c, a) * gw(k, j, c)
    def rest(c: Nat) -> Real:
        return (2 * surplusAt(k, i, j, b, c) - nearEnds(k, i, j, b, c)) * gw(0, i, c)
    return surplusAt(k, i, j, b, a) if phi(k, i, j, b, a + 2) < 1000 * cut() else nearEnds(k, i, j, b, a) + ((across(b - 1) - 2 * across(b) + across(min(b + 1, deg(k, j) - 1))) / gw(k, j, b) - (rest(a - 1) - 2 * rest(a) + rest(min(a + 1, deg(0, i) - 1))) / gw(0, i, a)) / 4

def surplus(f: Nat, i: Nat, j: Nat, b: Nat, a: Nat) -> Real:
    return 2 * surplusAt(f // 2, j, i, a, b) - alongS(f // 2, j, i, a, b) if f == 2 or (f == 0 and i < j) else alongS(f, i, j, b, a)

@table(3, maxI, maxP)
def resistance(f: Nat, i: Nat, a: Nat) -> Real:
    m = f // 2
    return (size(7) / 10) * (1 / kept(f, i, deg(m, i)) + (deg(m, i) * bend(m, i)) ** 2 / (4 * hold(m, i))) * width(m, i, a) / (rad(m, i) * taper(m, i, a + 2) ** 2) ** 2

# Each line passes its surplus or deficit towards the axis, and keeps a reserve for doing so.
@table(3, maxI, maxI, maxP, 3)
def own(f: Nat, i: Nat, j: Nat, b: Nat, power: Nat) -> Real:
    p = deg(f // 2, i) * present(f, i, j, b, 0)
    @table(p * min(power, 1))
    def carried(a: Nat) -> Real:
        return width(f // 2, i, a) * surplus(f, i, j, b, a) if cut() < phi(f, i, j, b, a + 2) else 0
    @table((p // 12 + 1) * min(power, 1))
    def beyond(r: Nat) -> Real:
        return sum(carried(12 * r + 12 + c) for c in range(p - 12 * r - 12))
    def flux(a: Nat) -> Real:
        return 1 if power == 0 else beyond(a // 12) + sum(carried(a + c) for c in range(min(12 - a % 12, p - a)))
    return (flux(0) - 16 * p * rad(f // 2, i) / hold(f // 2, i) * sum(force(f, i, j, b, p + 2 + c) ** 2 for c in range(min(p, 2))) if power == 2 else 0) - sum(resistance(f, i, a) * flux(a) ** power / phi(f, i, j, b, a + 2) ** 2 for a in range(p))

def atEnd(f: Nat, i: Nat, j: Nat, b: Nat, side: Nat) -> Real:
    return 2 * rad(f // 2, i) * act(f, i, j, b, side)

def isOpen(f: Nat, i: Nat, j: Nat, b: Nat) -> Nat:
    return 1 if i < inside(f // 2) and cut() < 30 * phi(f, i, j, b, 0) else 0

# What leaves interval maxI - 1 - r.
@table(3, maxI, maxP, maxI)
def flow(f: Nat, j: Nat, b: Nat, r: Nat) -> Real:
    i = maxI - 1 - r
    given = 0 if r == 0 else 0 if isOpen(f, i + 1, j, b) == 0 else flow(f, j, b, r - 1) + atEnd(f, i + 1, j, b, 0) + atEnd(f, i, j, b, 1)
    return given + given ** 2 * own(f, i, j, b, 0) + 2 * given * own(f, i, j, b, 1) + own(f, i, j, b, 2)

# At s = 0, a line hands what has arrived to the hub line.
@table(2, maxI, maxP)
def handed(k: Nat, j: Nat, b: Nat) -> Real:
    given = atEnd(k, 0, j, b, 0) + (atEnd(2, 0, j, b, 0) + flow(2, j, b, maxI - 1) if k == 0 else 0)
    return 0 if k + j == 0 and b == hub or isOpen(k, 0, j, b) == 0 else (flow(k, j, b, maxI - 1) + given + 2 * (flow(k, j, b, maxI - 1) + given) ** 2 * own(k, 0, j, b, 0)) / width(0, 0, hub)

# The hub line passes it on to the origin.
@table(2, maxI)
def lastFlow(m: Nat, r: Nat) -> Real:
    i = maxI - 1 - r
    p = deg(m, i)
    given = 0 if r == 0 else 0 if isOpen(2 * m, i + 1, 0, hub) == 0 else lastFlow(m, r - 1)
    @table(p + 1)
    def carried(a: Nat) -> Real:
        return given + sum(width(m, i, a + c) * handed(m, i, a + c) for c in range(p - a))
    return carried(0) - 2 * sum(resistance(2 * m, i, a) * (carried(a) / phi(2 * m, i, 0, hub, a + 2)) ** 2 for a in range(p))

def passed(f: Nat, i: Nat, j: Nat, b: Nat) -> Real:
    return atEnd(f, i, j, b, 0) + flow(f, j, b, maxI - 1 - i) + (lastFlow(f // 2, maxI - 1 - i) if f != 1 and j == 0 and b == hub else 0)

def sigmaAt(f: Nat, i: Nat, j: Nat, b: Nat) -> Real:
    return 0 if cells(f // 2) <= i or (f == 1 and i == 0) else (-passed(2, 0, j, b) if i == 0 else passed(f, i, j, b) if f == 0 else -passed(f, i, j, b)) / (taper(f // 2, i, 0) * phi(f, i, j, b, 0)) ** 2

def sigma(f: Nat, i: Nat, j: Nat, b: Nat) -> Real:
    return sigmaAt(f % 2 if i == 0 else f, min(i, inside(f // 2)), j, b)

def share(f: Nat, i: Nat, j: Nat, b: Nat, a: Nat) -> Real:
    return (surplus(f, i, j, b, a) + guard(f, i, j, b, a) - act(f, i, j, b, a + 2) / gw(f // 2, i, a) - (handed(f, j, b) if f != 2 and i == 0 and a == hub else 0) + (handed(f // 2, i, a) if f != 1 and j == 0 and b == hub else 0)) / phi(f, i, j, b, a + 2) ** 2

def onDiagonal(f: Nat, i: Nat, j: Nat, b: Nat, a: Nat) -> Real:
    return (real(1) if f == 0 else -1) * (2 * real(a) - 1) * sigma(f, i + a, j, b) * taper(f // 2, i, a) ** 2 / (2 * rad(f // 2, i)) if a < 2 else gw(f // 2, i, a - 2) * share(f, i, j, b, a - 2) if a < deg(f // 2, i) + 2 else 0

def offDiagonal(f: Nat, i: Nat, j: Nat, b: Nat, a: Nat, c: Nat) -> Real:
    return nodal(f, i, a, c) if f == 0 or a < 2 or deg(f // 2, i) + 2 <= a else nodal(f, i, a, c) + drift(f // 2, i, j, b, a - 2) * nodalDiff(f // 2, i, a - 2, c)

# Far out, fewer digits are needed. blur is exactly 0. Adding it only widens the ball, which lets Arb work faster.
nothing = 1 / 3 - 1 / 3

@table(3, maxI, maxI, maxP, maxP + 4)
def blur(f: Nat, i: Nat, j: Nat, b: Nat, c: Nat) -> Real:
    return 0 if present(f, i, j, b, c) == 0 or c < 2 else nothing / phi(f, i, j, b, c) ** 2

def lineMatrix(f: Nat, i: Nat, j: Nat, b: Nat, a: Nat, c: Nat) -> Real:
    return offDiagonal(f, i, j, b, a, c) + onDiagonal(f, i, j, b, a) if a == c else offDiagonal(f, i, j, b, a, c) + blur(f, i, j, b, c) if c < a else offDiagonal(f, i, j, b, a, c)

# ---------------------------------------------------------------- The energy of the trial function, for the upper bound
def legT(k: Nat, i: Nat, j: Nat, c: Nat, l: Nat) -> Real:
    return (coef(k, i, j, c, l) if 2 <= l else (coef(k, i, j, c, 1) + (1 - 2 * real(l)) * coef(k, i, j, c, 0)) / 2) - coef(k, i, j, c, l + 2)

def legS(k: Nat, i: Nat, j: Nat, d: Nat, n: Nat) -> Real:
    return (coef(k, i, j, n, d) if 2 <= n else (coef(k, i, j, 1, d) + (1 - 2 * real(n)) * coef(k, i, j, 0, d)) / 2) - coef(k, i, j, n + 2, d)

# Its Legendre coefficients, those of its derivatives in the reference square, and those of its true derivatives.
def legBoth(k: Nat, i: Nat, j: Nat, n: Nat, l: Nat) -> Real:
    return (legT(k, i, j, n, l) if 2 <= n else (legT(k, i, j, 1, l) + (1 - 2 * real(n)) * legT(k, i, j, 0, l)) / 2) - legT(k, i, j, n + 2, l)

def slopeS(k: Nat, i: Nat, j: Nat, n: Nat, l: Nat) -> Real:
    return (legT(k, i, j, 1, l) - legT(k, i, j, 0, l)) / 2 if n == 0 else (2 * real(n) + 1) * legT(k, i, j, n + 1, l)

def slopeT(k: Nat, i: Nat, j: Nat, n: Nat, l: Nat) -> Real:
    return (legS(k, i, j, 1, n) - legS(k, i, j, 0, n)) / 2 if l == 0 else (2 * real(l) + 1) * legS(k, i, j, l + 1, n)

def innerS(k: Nat, i: Nat, j: Nat, n: Nat, l: Nat) -> Real:
    return tapered(0, i, n, slopeS(k, i, j, n - 1, l), slopeS(k, i, j, n, l), slopeS(k, i, j, n + 1, l)) - bend(0, i) * legBoth(k, i, j, n, l)

def innerT(k: Nat, i: Nat, j: Nat, n: Nat, l: Nat) -> Real:
    return tapered(k, j, l, slopeT(k, i, j, n, l - 1), slopeT(k, i, j, n, l), slopeT(k, i, j, n, l + 1)) - bend(k, j) * legBoth(k, i, j, n, l)

def gradS(k: Nat, i: Nat, j: Nat, n: Nat, l: Nat) -> Real:
    return tapered(0, i, n, innerS(k, i, j, n - 1, l), innerS(k, i, j, n, l), innerS(k, i, j, n + 1, l))

def gradT(k: Nat, i: Nat, j: Nat, n: Nat, l: Nat) -> Real:
    return tapered(k, j, l, innerT(k, i, j, n, l - 1), innerT(k, i, j, n, l), innerT(k, i, j, n, l + 1))

# The lower bound for the potential ceiling - V gives an upper bound on the potential energy.
def ceiling() -> Real: ...

@table(3, maxI, maxP)
def lost(f: Nat, i: Nat, n: Nat) -> Real:
    return stiff(f, i) - (kept(f, i, n) - 2 * tiny * abs(kept(f, i, n)))

@table(2, maxI, maxP)
def lostMass(m: Nat, i: Nat, n: Nat) -> Real:
    return (ceiling() - upper) / 2 - (mass(m, i, n) - 2 * tiny * abs(mass(m, i, n)))

def modeEnergy(k: Nat, i: Nat, j: Nat, n: Nat, l: Nat) -> Real:
    g = gradS(k, i, j, n, l)
    h = gradT(k, i, j, n, l)
    return (((g / rad(0, i)) ** 2 + (h / rad(k, j) - k * (g / rad(0, i))) ** 2) / 2 + lost(k, i, n) * g ** 2 + lost(2 * k, j, l) * h ** 2 + (lostMass(0, i, n) + lostMass(k, j, l)) * legBoth(k, i, j, n, l) ** 2) / (2 * real(l) + 1) / (2 * real(n) + 1)

@table(2, maxI, maxI)
def excess(k: Nat, i: Nat, j: Nat) -> Real:
    return 0 if k == 0 and i < j else 4 * rad(0, i) * rad(k, j) * (sum(modeEnergy(k, i, j, n, l) for n in range(deg(0, i)) for l in range(deg(k, j))) + sum(gw(k, j, b) * sum(gw(0, i, a) * ((pointPotential(k, i, j, b, a, pairCharge(k, 0), pairCharge(k, 1), pairCharge(k, 2)) - ceiling() + 2 * baseline()) * value(k, i, j, b + 2, a + 2) ** 2) for a in range(deg(0, i))) for b in range(deg(k, j))))

def sectorExcess(k: Nat) -> Real:
    return sum((excess(k, j, i) if k == 0 and i < j else excess(k, i, j)) for i in range(cells(0)) for j in range(cells(k)))

assert all(misfit(k, -pairCharge(k, 0), -pairCharge(k, 1), -pairCharge(k, 2), -ceiling()) <= 0 for k in range(2))
assert show(2 * sectorExcess(0) + 4 * sectorExcess(1)) < 0

# ---------------------------------------------------------------- The lower bound
# For information: the surplus that arrives at the origin.
arrived = show(2 * width(0, 0, hub) * (passed(0, 0, 0, hub) + passed(2, 0, 0, hub)))

# No more is shared out than there is, the mirror line x = y gets nothing, and every line's matrix is positive.
assert all((k == 0 and i < j) or all(share(k, i, j, b, a) + share(2 * k, j, i, a, b) <= budget(k, i, j, b, a) for b in range(deg(k, j)) for a in range(deg(0, i))) for k in range(2) for i in range(cells(0)) for j in range(cells(k)))
assert all(sigma(1, 0, j, b) == 0 for j in range(cells(1)) for b in range(deg(1, j)))
assert all(deg(f % 2, j) <= b or psd(dofs(f // 2, i), lambda a, c: lineMatrix(f, i, j, b, a, c)) for b in range(maxP) for f in range(3) for i in range(cells(f // 2)) for j in range(cells(f % 2)))

def tailPull(x: Real) -> Real:
    return charge / sqrt(x ** 2 + soft ** 2)

# Neumann bracketing: the outer boundary is free, and outside it the potential is above the bound.
assert all(sigma(f, cells(f // 2), j, b) == 0 for f in range(3) for j in range(cells(f % 2)) for b in range(deg(f % 2, j)))
assert lower <= -tailPull(0) - tailPull(node(0, cells(0))) and lower <= -2 * tailPull(node(1, cells(1)))
```

The certificate's arrays, by value or by size: cells = [6, 6]; node: 2 × 7; deg = [[157, 158, 159, 152, 145, 141], [151, 154, 154, 154, 147, 55]]; ruleStart = [[0, 314, 630, 948, 1252, 1542], [1824, 2126, 2126, 2126, 2434, 2728]]; young: 2 × 6 × 160; pen: 2 × 6 × 160; bend: 2 × 6; ratio: 2 × 6; youngSplit: 2 × 6; theta: 2 × 6; hold: 2 × 6; strength = [3.0000000030000002, 4.000000004]; least = [0.2382488710825127, 2.238248871082513]; seriesSpan = 6.318008064817085; baseline = 2.238257824113809e-06; ceiling = 3.238257824113809; seriesLen: 2 × 656; seriesStart: 2 × 656; stageLen: 2 × 954; keep: 2 × 954 × 6; ridgeCoef: 656; lift = 2e-125; cut = 2e-120; size = [581204, 6, 159, 502, 656, 832, 0, 20]; digit: 11568326; numLen: 581204; numExp: 581204.

The calls to `show` printed:

```text
[-3.465192981058105537932508e-240 +/- 1.15e-258]
[6.571202161647671723954658e-240 +/- 1.30e-252]
```

## Proof

Comments that start with `-->` or `/->` are Lean's own output: what is new in the first goal and its hypotheses before the next tactic, apart from very long entries. In them, … is a subterm that hasn't changed since that goal or hypothesis was last shown.

```lean
/-! # Legendre polynomials, and means over the reference interval and square -/
noncomputable section
namespace FEM
open Finset Numerics

abbrev C1 := C(ℝ, ℝ)
abbrev C2 := C(ℝ × ℝ, ℝ)

def av : C1 →ₗ[ℝ] ℝ where
  toFun f := (∫ x in (-1:ℝ)..1, f x) / 2
  map_add' f g := by
    --> ⊢ (∫ (x : ℝ) in -1..1, (f + g) x) / 2 = (∫ (x : ℝ) in -1..1, f x) / 2 + (∫ (x : ℝ) in -1..1, g x) / 2
    simp only [ContinuousMap.add_apply]
    --> ⊢ (∫ (x : ℝ) in -1..1, f x + g x) / 2 = (∫ (x : ℝ) in -1..1, f x) / 2 + (∫ (x : ℝ) in -1..1, g x) / 2
    rw [intervalIntegral.integral_add (f.continuous.intervalIntegrable _ _)
      (g.continuous.intervalIntegrable _ _), add_div]
  map_smul' c f := by simp [mul_div_assoc]

lemma av_def (f : C1) : av f = (∫ x in (-1:ℝ)..1, f x) / 2 := rfl

lemma av_deriv {F : ℝ → ℝ} (f : C1) (h : ∀ x, HasDerivAt F (f x) x) : av f = (F 1 - F (-1)) / 2 := by
  rw [av_def, intervalIntegral.integral_eq_sub_of_hasDerivAt (fun x _ => h x)
    (f.continuous.intervalIntegrable _ _)]

def Xc : C1 := ContinuousMap.id ℝ
@[simp] lemma Xc_apply (x : ℝ) : Xc x = x := rfl

def PD : ℕ → C1 × C1
  | 0 => (1, 0)
  | n + 1 => (Xc * (PD n).1 - (1 / ((n:ℝ) + 1)) • ((1 - Xc ^ 2) * (PD n).2),
      ((n:ℝ) + 1) • (PD n).1 + Xc * (PD n).2)

/-- The Legendre polynomial. -/
def P (n : ℕ) : C1 := (PD n).1
/-- Its derivative. -/
def D (n : ℕ) : C1 := (PD n).2

@[simp] lemma P_zero : P 0 = 1 := rfl
@[simp] lemma D_zero : D 0 = 0 := rfl
lemma P_succ (n : ℕ) (x : ℝ) : P (n + 1) x = x * P n x - (1 - x ^ 2) * D n x / (n + 1) := by
  simp [P, D, PD]; /-> ⊢ (↑n + 1)⁻¹ * ((1 - x ^ 2) * (PD n).2 x) = (1 - x ^ 2) * (PD n).2 x / (↑n + 1) -/ ring
lemma D_succ (n : ℕ) (x : ℝ) : D (n + 1) x = (n + 1) * P n x + x * D n x := by
  simp [P, D, PD]

lemma P_derivs (n : ℕ) (x : ℝ) : HasDerivAt (fun x => P n x) (D n x) x ∧
    HasDerivAt (fun x => (1 - x ^ 2) * D n x) (-(n * (n + 1)) * P n x) x := by
  induction n with
  --> ⊢ HasDerivAt (fun x => (P 0) x) ((D 0) x) x ∧ HasDerivAt (fun x => (1 - x ^ 2) * (D 0) x) (-(↑0 * (↑0 + 1)) * (P 0) x) x
  | zero => simp [hasDerivAt_const]
  | succ n ih =>
    --> ih : HasDerivAt (fun x => (P n) x) ((D n) x) x ∧ HasDerivAt (fun x => (1 - x ^ 2) * (D n) x) (-(↑n * (↑n + 1)) * (P n) x) x
    --> ⊢ HasDerivAt (fun x => (P (n + 1)) x) ((D (n + 1)) x) x ∧ HasDerivAt (fun x => (1 - x ^ 2) * (D (n + 1)) x) (-(↑(n + 1) * (↑(n + 1) + 1)) * (P (n + 1)) x) x
    constructor
    --> ⊢ HasDerivAt (fun x => (P (n + 1)) x) ((D (n + 1)) x) x
    · simp only [P_succ]
      --> ⊢ HasDerivAt (fun x => x * (P n) x - (1 - x ^ 2) * (D n) x / (↑n + 1)) ((D (n + 1)) x) x
      refine (((hasDerivAt_id' x).fun_mul ih.1).fun_sub (ih.2.div_const _)).congr_deriv ?_
      --> ⊢ 1 * (P n) x + x * (D n) x - -(↑n * (↑n + 1)) * (P n) x / (↑n + 1) = (D (n + 1)) x
      rw [D_succ]; field_simp; /-> ⊢ (P n) x + x * (D n) x - -((P n) x * ↑n) = (P n) x * (↑n + 1) + x * (D n) x -/ ring
    --> ⊢ HasDerivAt (fun x => (1 - x ^ 2) * (D (n + 1)) x) (-(↑(n + 1) * (↑(n + 1) + 1)) * (P (n + 1)) x) x
    · have : (fun x => (1 - x ^ 2) * D (n + 1) x) =
          fun x => (n + 1) * ((1 - x ^ 2) * P n x) + x * ((1 - x ^ 2) * D n x) := by
        ext x; rw [D_succ]; /-> ih : HasDerivAt (fun x => (P n) x) ((D n) x✝) x✝ ∧ HasDerivAt (fun x => (1 - x ^ 2) * (D n) x) (-(↑n * (↑n + 1)) * (P n) x✝) x✝  ⊢ (1 - x ^ 2) * ((↑n + 1) * (P n) x + x * (D n) x) = … -/ ring
      rw [this]
      --> ⊢ HasDerivAt (fun x => (↑n + 1) * ((1 - x ^ 2) * (P n) x) + x * ((1 - x ^ 2) * (D n) x)) … x
      refine (((((hasDerivAt_pow 2 x).const_sub 1).fun_mul ih.1).const_mul _).fun_add
        ((hasDerivAt_id' x).fun_mul ih.2)).congr_deriv ?_
      --> ⊢ (↑n + 1) * (-(↑2 * x ^ (2 - 1)) * (P n) x + (1 - x ^ 2) * (D n) x) + (1 * ((1 - x ^ 2) * (D n) x) + x * (-(↑n * (↑n + 1)) * (P n) x)) = -(↑(n + 1) * (↑(n + 1) + 1)) * (P (n + 1)) x
      rw [P_succ]; push_cast; field_simp; /-> ⊢ (↑n + 1) * (-(2 * x * (P n) x) + (1 - x ^ 2) * (D n) x) + ((1 - x ^ 2) * (D n) x + -(↑n * (↑n + 1) * x * (P n) x)) = -((↑n + 1 + 1) * ((↑n + 1) * x * (P n) x - (1 - x ^ 2) * (D n) x)) -/ ring

lemma x_mul_P (n : ℕ) (x : ℝ) :
    (2 * n + 1) * (x * P n x) = (n + 1) * P (n + 1) x + n * P (n - 1) x := by
  cases n with
  --> ⊢ (2 * ↑0 + 1) * (x * (P 0) x) = (↑0 + 1) * (P (0 + 1)) x + ↑0 * (P (0 - 1)) x
  | zero => simp [P_succ]
  --> ⊢ (2 * ↑(n + 1) + 1) * (x * (P (n + 1)) x) = (↑(n + 1) + 1) * (P (n + 1 + 1)) x + ↑(n + 1) * (P (n + 1 - 1)) x
  | succ n => simp only [Nat.add_sub_cancel, P_succ, D_succ]; push_cast; field_simp; /-> ⊢ (2 * (↑n + 1) + 1) * x * ((↑n + 1) * x * (P n) x - (1 - x ^ 2) * (D n) x) = x * ((↑n + 1) * x * (P n) x - (1 - x ^ 2) * (D n) x) * (↑n + 1 + 1) - (↑n + 1) * (1 - x ^ 2) * ((↑n + 1) * (P n) x + x * (D n) x) + (↑n + 1) ^ 2 * (P n) x -/ ring

lemma D_add_two (n : ℕ) : D (n + 2) = D n + (2 * (n:ℝ) + 3) • P (n + 1) := by
  ext x
  --> x : ℝ  ⊢ (D (n + 2)) x = (D n + (2 * ↑n + 3) • P (n + 1)) x
  simp only [P_succ, D_succ, ContinuousMap.add_apply, ContinuousMap.smul_apply, smul_eq_mul]
  --> ⊢ (↑(n + 1) + 1) * (x * (P n) x - (1 - x ^ 2) * (D n) x / (↑n + 1)) + x * ((↑n + 1) * (P n) x + x * (D n) x) = (D n) x + (2 * ↑n + 3) * (x * (P n) x - (1 - x ^ 2) * (D n) x / (↑n + 1))
  push_cast; field_simp; /-> ⊢ (↑n + 1 + 1) * ((↑n + 1) * x * (P n) x - (1 - x ^ 2) * (D n) x) + (↑n + 1) * x * ((↑n + 1) * (P n) x + x * (D n) x) = (↑n + 1) * (D n) x + ((↑n + 1) * x * (P n) x - (1 - x ^ 2) * (D n) x) * (↑n * 2 + 3) -/ ring

lemma P_one (n : ℕ) : P n 1 = 1 := by induction n <;> simp_all [P_succ]
lemma P_neg_one (n : ℕ) : P n (-1) = (-1) ^ n := by induction n <;> simp_all [P_succ, pow_succ]

lemma abs_P_le (n : ℕ) {x : ℝ} (hx : |x| ≤ 1) : |P n x| ≤ 1 := by
  have h1 : 0 ≤ 1 - x ^ 2 := sub_nonneg.2 ((sq_le_one_iff_abs_le_one x).2 hx)
  have : P n x ^ 2 + (1 - x ^ 2) * D n x ^ 2 / (n + 1) ^ 2 ≤ 1 := by
    induction n with
    --> ⊢ (P 0) x ^ 2 + (1 - x ^ 2) * (D 0) x ^ 2 / (↑0 + 1) ^ 2 ≤ 1
    | zero => simp
    | succ n ih =>
      --> ih : (P n) x ^ 2 + (1 - x ^ 2) * (D n) x ^ 2 / (↑n + 1) ^ 2 ≤ 1
      --> ⊢ (P (n + 1)) x ^ 2 + (1 - x ^ 2) * (D (n + 1)) x ^ 2 / (↑(n + 1) + 1) ^ 2 ≤ 1
      calc _ ≤ P (n + 1) x ^ 2 + (1 - x ^ 2) * D (n + 1) x ^ 2 / (n + 1) ^ 2 := by gcongr; /-> ⊢ n ≤ n + 1 -/ simp
        _ = _ := by rw [P_succ, D_succ]; field_simp; /-> ⊢ (x * (P n) x * (↑n + 1) - (1 - x ^ 2) * (D n) x) ^ 2 + (1 - x ^ 2) * ((P n) x * (↑n + 1) + x * (D n) x) ^ 2 = (P n) x ^ 2 * (↑n + 1) ^ 2 + (1 - x ^ 2) * (D n) x ^ 2 -/ ring
        P n x ^ 2 + (1 - x ^ 2) * D n x ^ 2 / (n + 1) ^ 2 ≤ 1 := ih
  rw [← sq_le_one_iff_abs_le_one]
  --> ⊢ (P n) x ^ 2 ≤ 1
  exact le_trans (le_add_of_nonneg_right (by positivity)) this

lemma P_orth {m n : ℕ} (h : m ≠ n) : av (P m * P n) = 0 := by
  have := av_deriv ((((n:ℝ) - m) * (n + m + 1)) • (P m * P n)) fun x =>
    (((P_derivs m x).2.fun_mul (P_derivs n x).1).fun_sub
      ((P_derivs n x).2.fun_mul (P_derivs m x).1)).congr_deriv (by simp; /-> x : ℝ  ⊢ -(↑m * (↑m + 1) * (P m) x * (P n) x) + (1 - x ^ 2) * (D m) x * (D n) x - (-(↑n * (↑n + 1) * (P n) x * (P m) x) + (1 - x ^ 2) * (D n) x * (D m) x) = (↑n - ↑m) * (↑n + ↑m + 1) * ((P m) x * (P n) x) -/ ring)
  --> this : av (((↑n - ↑m) * (↑n + ↑m + 1)) • (P m * P n)) = ((1 - 1 ^ 2) * (D m) 1 * (P n) 1 - (1 - 1 ^ 2) * (D n) 1 * (P m) 1 - ((1 - (-1) ^ 2) * (D m) (-1) * (P n) (-1) - (1 - (-1) ^ 2) * (D n) (-1) * (P m) (-1))) / 2
  have h1 : (n:ℝ) - m ≠ 0 := sub_ne_zero.2 (by exact_mod_cast h.symm)
  have h2 : (n:ℝ) + m + 1 ≠ 0 := by positivity
  simpa [h1, h2] using this

lemma prod_rec (φ : C1 →ₗ[ℝ] ℝ) (i k : ℕ) : φ (P (i + 1) * P k) =
    ((2 * i + 1) * ((k + 1) * φ (P i * P (k + 1)) + k * φ (P i * P (k - 1))) / (2 * k + 1)
      - i * φ (P (i - 1) * P k)) / (i + 1) := by
  have : (2 * (k:ℝ) + 1) • (((i:ℝ) + 1) • (P (i + 1) * P k) + (i:ℝ) • (P (i - 1) * P k)) =
      (2 * (i:ℝ) + 1) • (((k:ℝ) + 1) • (P i * P (k + 1)) + (k:ℝ) • (P i * P (k - 1))) := by
    ext x
    --> x : ℝ  ⊢ ((2 * ↑k + 1) • …) x = ((2 * ↑i + 1) • …) x
    simp only [ContinuousMap.add_apply, ContinuousMap.smul_apply, ContinuousMap.mul_apply, smul_eq_mul]
    --> ⊢ (2 * ↑k + 1) * ((↑i + 1) * ((P (i + 1)) x * (P k) x) + ↑i * ((P (i - 1)) x * (P k) x)) = (2 * ↑i + 1) * ((↑k + 1) * ((P i) x * (P (k + 1)) x) + ↑k * ((P i) x * (P (k - 1)) x))
    linear_combination (2 * i + 1) * P i x * x_mul_P k x - (2 * k + 1) * P k x * x_mul_P i x
  have := congrArg φ this
  --> this : φ ((2 * ↑k + 1) • …) = φ ((2 * ↑i + 1) • …)
  simp only [map_add, map_smul, smul_eq_mul] at this
  --> this : (2 * ↑k + 1) * ((↑i + 1) * φ (P (i + 1) * P k) + ↑i * φ (P (i - 1) * P k)) = (2 * ↑i + 1) * ((↑k + 1) * φ (P i * P (k + 1)) + ↑k * φ (P i * P (k - 1)))
  rw [← this]; field_simp; /-> ⊢ φ (P (i + 1) * P k) * (↑i + 1) = φ (P (i + 1) * P k) * (↑i + 1) + ↑i * φ (P (i - 1) * P k) - ↑i * φ (P (i - 1) * P k) -/ ring

lemma av_PP (m n : ℕ) : av (P m * P n) = if m = n then 1 / (2 * (m:ℝ) + 1) else 0 := by
  split_ifs with h
  swap; /-> h : ¬m = n  ⊢ av (P m * P n) = 0 -/ exact P_orth h
  --> h : m = n  ⊢ av (P m * P n) = 1 / (2 * ↑m + 1)
  subst h
  --> ⊢ av (P m * P m) = 1 / (2 * ↑m + 1)
  induction m with
  --> ⊢ av (P 0 * P 0) = 1 / (2 * ↑0 + 1)
  | zero => norm_num [av_def]
  | succ m ih =>
    --> ih : av (P m * P m) = 1 / (2 * ↑m + 1)  ⊢ av (P (m + 1) * P (m + 1)) = 1 / (2 * ↑(m + 1) + 1)
    rw [prod_rec, Nat.add_sub_cancel, ih, P_orth (by omega), P_orth (by omega)]
    --> ⊢ ((2 * ↑m + 1) * ((↑(m + 1) + 1) * 0 + ↑(m + 1) * (1 / (2 * ↑m + 1))) / (2 * ↑(m + 1) + 1) - ↑m * 0) / (↑m + 1) = 1 / (2 * ↑(m + 1) + 1)
    push_cast; field_simp; /-> ⊢ (2 * ↑m + 1) * (↑m + 1 + 1) * 0 + (↑m + 1) - ↑m * 0 * (2 * (↑m + 1) + 1) = ↑m + 1 -/ ring

lemma prod_vanish (φ : C1 →ₗ[ℝ] ℝ) (i k : ℕ)
    (h : ∀ a, k ≤ a + i → a ≤ i + k → (a + i + k) % 2 = 0 → φ (P a) = 0) : φ (P i * P k) = 0 := by
  induction i using Nat.strong_induction_on generalizing k with
  | _ i ih =>
    --> ih : ∀ m < i, ∀ (k : ℕ), (∀ (a : ℕ), k ≤ a + m → a ≤ m + k → (a + m + k) % 2 = 0 → φ (P a) = 0) → φ (P m * P k) = 0
    cases i with
    --> ih : ∀ m < 0, ∀ (k : ℕ), (∀ (a : ℕ), k ≤ a + m → a ≤ m + k → (a + m + k) % 2 = 0 → φ (P a) = 0) → φ (P m * P k) = 0
    --> h : ∀ (a : ℕ), k ≤ a + 0 → a ≤ 0 + k → (a + 0 + k) % 2 = 0 → φ (P a) = 0  ⊢ φ (P 0 * P k) = 0
    | zero => simpa using h k (by omega) (by omega) (by omega)
    | succ i =>
      --> ih : ∀ m < i + 1, …
      --> h : ∀ (a : ℕ), k ≤ a + (i + 1) → a ≤ i + 1 + k → (a + (i + 1) + k) % 2 = 0 → φ (P a) = 0
      --> ⊢ φ (P (i + 1) * P k) = 0
      have h1 : k * φ (P i * P (k - 1)) = 0 := by
        rcases Nat.eq_zero_or_pos k with rfl | hk
        --> h : ∀ (a : ℕ), 0 ≤ a + (i + 1) → a ≤ i + 1 + 0 → (a + (i + 1) + 0) % 2 = 0 → φ (P a) = 0
        --> ⊢ ↑0 * φ (P i * P (0 - 1)) = 0
        · simp
        --> hk : k > 0
        rw [ih i (by omega) _ fun a _ _ _ => h a (by omega) (by omega) (by omega), mul_zero]
      have h2 : i * φ (P (i - 1) * P k) = 0 := by
        rcases Nat.eq_zero_or_pos i with rfl | hk
        --> ih : ∀ m < 0 + 1, …
        --> h : ∀ (a : ℕ), k ≤ a + (0 + 1) → a ≤ 0 + 1 + k → (a + (0 + 1) + k) % 2 = 0 → φ (P a) = 0
        --> h1 : ↑k * φ (P 0 * P (k - 1)) = 0  ⊢ ↑0 * φ (P (0 - 1) * P k) = 0
        · simp
        --> hk : i > 0
        rw [ih (i - 1) (by omega) _ fun a _ _ _ => h a (by omega) (by omega) (by omega), mul_zero]
      rw [prod_rec, h1, h2, ih i (by omega) _ fun a _ _ _ => h a (by omega) (by omega) (by omega)]
      --> ⊢ ((2 * ↑i + 1) * ((↑k + 1) * 0 + 0) / (2 * ↑k + 1) - 0) / (↑i + 1) = 0
      simp

lemma powLeg_zero {a m : ℕ} (h : a < m ∨ (a + m) % 2 = 1) : powLeg a m = 0 := by
  induction a generalizing m with
  --> h : 0 < m ∨ (0 + m) % 2 = 1  ⊢ powLeg 0 m = 0
  | zero => rw [powLeg, if_pos (by omega)]
  | succ a ih =>
    --> ih : ∀ {m : ℕ}, a < m ∨ (a + m) % 2 = 1 → powLeg a m = 0;  h : a + 1 < m ∨ (a + 1 + m) % 2 = 1
    --> ⊢ powLeg (a + 1) m = 0
    rw [powLeg, Nat.add_sub_cancel, @ih (m + 1) (by omega)]
    --> ⊢ (if a + 1 < m then 0 else if a + 1 = 0 then 1 else powLeg a (m - 1) * ↑m / (2 * ↑m - 1) + 0 * (↑m + 1) / (2 * ↑m + 3)) = 0
    rcases Nat.eq_zero_or_pos m with rfl | hm
    --> h : a + 1 < 0 ∨ (a + 1 + 0) % 2 = 1
    --> ⊢ (if a + 1 < 0 then 0 else if a + 1 = 0 then 1 else powLeg a (0 - 1) * ↑0 / (2 * ↑0 - 1) + 0 * (↑0 + 1) / (2 * ↑0 + 3)) = 0
    · simp
    --> hm : m > 0
    · simp [@ih (m - 1) (by omega)]

lemma pow_eq_sum {a N : ℕ} (h : a < N) (x : ℝ) : x ^ a = ∑ m ∈ range N, powLeg a m * P m x := by
  induction a generalizing N with
  | zero =>
    --> h : 0 < N  ⊢ x ^ 0 = ∑ m ∈ range N, powLeg 0 m * (P m) x
    rw [sum_eq_single_of_mem 0 (mem_range.2 h) fun m _ hm => by rw [powLeg_zero (by omega), zero_mul],
      powLeg]
    --> ⊢ x ^ 0 = (if 0 < 0 then 0 else if 0 = 0 then 1 else powLeg (0 - 1) (0 - 1) * ↑0 / (2 * ↑0 - 1) + powLeg (0 - 1) (0 + 1) * (↑0 + 1) / (2 * ↑0 + 3)) * (P 0) x
    simp
  | succ a ih =>
    --> ih : ∀ {N : ℕ}, a < N → x ^ a = ∑ m ∈ range N, powLeg a m * (P m) x;  h : a + 1 < N
    --> ⊢ x ^ (a + 1) = ∑ m ∈ range N, powLeg (a + 1) m * (P m) x
    obtain ⟨K, rfl⟩ : ∃ K, N = K + 1 := ⟨N - 1, by omega⟩
    --> ⊢ x ^ (a + 1) = ∑ m ∈ range (K + 1), powLeg (a + 1) m * (P m) x
    let A (m : ℕ) := powLeg a (m - 1) * m / (2 * m - 1) * P m x
    let B (m : ℕ) := powLeg a m * m / (2 * m + 1) * P (m - 1) x
    have h1 (m) : powLeg (a + 1) m * P m x = A m + B (m + 1) := by
      rw [powLeg]
      --> ⊢ (if a + 1 < m then 0 else if a + 1 = 0 then 1 else powLeg (a + 1 - 1) (m - 1) * ↑m / (2 * ↑m - 1) + powLeg (a + 1 - 1) (m + 1) * (↑m + 1) / (2 * ↑m + 3)) * (P m) x = A m + B (m + 1)
      split_ifs with h1 h2
      --> h1 : a + 1 < m  ⊢ 0 * (P m) x = A m + B (m + 1)
      · simp [A, B, @powLeg_zero a (m - 1) (by omega), @powLeg_zero a (m + 1) (by omega)]
      --> h1 : ¬a + 1 < m;  h2 : False  ⊢ 1 * (P m) x = A m + B (m + 1)
      · contradiction
      --> h1 : ¬a + 1 < m;  h2 : ¬False  ⊢ (… + …) * (P m) x = A m + B (m + 1)
      · simp only [A, B, Nat.add_sub_cancel]; push_cast; /-> ⊢ (powLeg a (m - 1) * ↑m / (2 * ↑m - 1) + powLeg a (m + 1) * (↑m + 1) / (2 * ↑m + 3)) * (P m) x = powLeg a (m - 1) * ↑m / (2 * ↑m - 1) * (P m) x + powLeg a (m + 1) * (↑m + 1) / (2 * (↑m + 1) + 1) * (P m) x -/ ring
    have h2 : ∑ m ∈ range (K + 1), B (m + 1) = ∑ m ∈ range K, B m := by
      have := sum_range_succ' B (K + 1)
      --> this : ∑ k ∈ range (K + 1 + 1), B k = ∑ k ∈ range (K + 1), B (k + 1) + B 0
      rw [sum_range_succ, sum_range_succ] at this
      --> this : ∑ x ∈ range K, B x + B K + B (K + 1) = ∑ k ∈ range (K + 1), B (k + 1) + B 0
      have b0 : B 0 = 0 := by simp [B]
      have b1 (m) (hm : K ≤ m) : B m = 0 := by simp [B, @powLeg_zero a m (by omega)]
      linarith [b1 K le_rfl, b1 (K + 1) (by omega)]
    simp only [h1]
    --> ⊢ x ^ (a + 1) = ∑ x ∈ range (K + 1), (A x + B (x + 1))
    rw [sum_add_distrib, h2, sum_range_succ', show A 0 = 0 by simp [A], add_zero, ← sum_add_distrib,
      pow_succ, @ih K (by omega), sum_mul]
    --> ⊢ ∑ i ∈ range K, powLeg a i * (P i) x * x = ∑ x ∈ range K, (A (x + 1) + B x)
    refine sum_congr rfl fun m _ => ?_
    --> m : ℕ;  x✝ : m ∈ range K  ⊢ powLeg a m * (P m) x * x = A (m + 1) + B m
    simp only [A, B, Nat.add_sub_cancel]
    --> ⊢ powLeg a m * (P m) x * x = powLeg a m * ↑(m + 1) / (2 * ↑(m + 1) - 1) * (P (m + 1)) x + powLeg a m * ↑m / (2 * ↑m + 1) * (P (m - 1)) x
    push_cast
    --> ⊢ powLeg a m * (P m) x * x = powLeg a m * (↑m + 1) / (2 * (↑m + 1) - 1) * (P (m + 1)) x + …
    rw [show 2 * ((m:ℝ) + 1) - 1 = 2 * m + 1 by ring]
    --> ⊢ powLeg a m * (P m) x * x = powLeg a m * (↑m + 1) / (2 * ↑m + 1) * (P (m + 1)) x + …
    field_simp
    --> ⊢ powLeg a m * (P m) x * x * (↑m * 2 + 1) = powLeg a m * ((↑m + 1) * (P (m + 1)) x + ↑m * (P (m - 1)) x)
    linear_combination powLeg a m * x_mul_P m x

lemma cosCoef_zero {n k : ℕ} (h : n < k) : cosCoef n k = 0 := by rw [cosCoef, if_pos h]

lemma P_cos (θ : ℝ) (n : ℕ) {K : ℕ} (h : n < K) :
    ∑ k ∈ range K, cosCoef n k * Real.cos ((n - 2 * k) * θ) = P n (Real.cos θ) := by
  induction n using Nat.strong_induction_on generalizing K with
  | _ n ih =>
    --> ih : ∀ m < n, ∀ {K : ℕ}, m < K → ∑ k ∈ range K, cosCoef m k * Real.cos ((↑m - 2 * ↑k) * θ) = (P m) (Real.cos θ)
    obtain ⟨K, rfl⟩ : ∃ L, K = L + 1 := ⟨K - 1, by omega⟩
    --> ⊢ ∑ k ∈ range (K + 1), cosCoef n k * Real.cos ((↑n - 2 * ↑k) * θ) = (P n) (Real.cos θ)
    cases n with
    --> ih : ∀ m < 0, ∀ {K : ℕ}, m < K → ∑ k ∈ range K, cosCoef m k * Real.cos ((↑m - 2 * ↑k) * θ) = (P m) (Real.cos θ)
    --> h : 0 < K + 1  ⊢ ∑ k ∈ range (K + 1), cosCoef 0 k * Real.cos ((↑0 - 2 * ↑k) * θ) = (P 0) (Real.cos θ)
    | zero => simp [sum_range_succ', cosCoef_zero]; rw [cosCoef]; /-> ⊢ (if 0 < 0 then 0 else if 0 = 0 then 1 else ((2 * ↑0 - 1) / 2 * cosCoef (0 - 1) 0 + if 0 = 0 then 0 else (2 * ↑0 - 1) / 2 * cosCoef (0 - 1) (0 - 1) - (↑0 - 1) * cosCoef (0 - 2) (0 - 1)) / ↑0) = 1 -/ simp
    | succ n =>
      --> ih : ∀ m < n + 1, ∀ {K : ℕ}, m < K → ∑ k ∈ range K, cosCoef m k * Real.cos ((↑m - 2 * ↑k) * θ) = (P m) (Real.cos θ)
      --> h : n + 1 < K + 1
      --> ⊢ ∑ k ∈ range (K + 1), cosCoef (n + 1) k * Real.cos ((↑(n + 1) - 2 * ↑k) * θ) = (P (n + 1)) (Real.cos θ)
      have r (k) : cosCoef (n + 1) k = ((2 * n + 1) / 2 * cosCoef n k +
          if k = 0 then 0 else (2 * n + 1) / 2 * cosCoef n (k - 1) - n * cosCoef (n - 1) (k - 1)) / (n + 1) := by
        by_cases hk : n + 1 < k
        --> hk : n + 1 < k
        · simp [cosCoef_zero hk, @cosCoef_zero n k (by omega), @cosCoef_zero n (k - 1) (by omega),
            @cosCoef_zero (n - 1) (k - 1) (by omega)]
        --> hk : ¬n + 1 < k
        · rw [cosCoef.eq_1 (n + 1), if_neg hk, if_neg (by omega), show n + 1 - 2 = n - 1 by omega, Nat.add_sub_cancel]
          --> ⊢ ((2 * ↑(n + 1) - 1) / 2 * cosCoef n k + if k = 0 then 0 else (2 * ↑(n + 1) - 1) / 2 * cosCoef n (k - 1) - (↑(n + 1) - 1) * cosCoef (n - 1) (k - 1)) / ↑(n + 1) = …
          push_cast; /-> ⊢ ((2 * (↑n + 1) - 1) / 2 * cosCoef n k + if k = 0 then 0 else (2 * (↑n + 1) - 1) / 2 * cosCoef n (k - 1) - (↑n + 1 - 1) * cosCoef (n - 1) (k - 1)) / (↑n + 1) = … -/ split_ifs <;> ring
      have h0 : ∑ k ∈ range K, n * (cosCoef (n - 1) k * Real.cos ((n - 2 * k) * θ - θ)) = n * P (n - 1) (Real.cos θ) := by
        rw [← @ih (n - 1) (by omega) K (by omega), mul_sum]
        --> ⊢ … = ∑ i ∈ range K, ↑n * (cosCoef (n - 1) i * Real.cos ((↑(n - 1) - 2 * ↑i) * θ))
        refine sum_congr rfl fun k _ => ?_
        --> k : ℕ;  x✝ : k ∈ range K  ⊢ … = ↑n * (cosCoef (n - 1) k * Real.cos ((↑(n - 1) - 2 * ↑k) * θ))
        cases n with
        --> ih : ∀ m < 0 + 1, ∀ {K : ℕ}, m < K → ∑ k ∈ range K, cosCoef m k * Real.cos ((↑m - 2 * ↑k) * θ) = (P m) (Real.cos θ)
        --> h : 0 + 1 < K + 1
        --> r : ∀ (k : ℕ), cosCoef (0 + 1) k = ((2 * ↑0 + 1) / 2 * cosCoef 0 k + if k = 0 then 0 else (2 * ↑0 + 1) / 2 * cosCoef 0 (k - 1) - ↑0 * cosCoef (0 - 1) (k - 1)) / (↑0 + 1)
        --> ⊢ ↑0 * (cosCoef (0 - 1) k * Real.cos ((↑0 - 2 * ↑k) * θ - θ)) = ↑0 * (cosCoef (0 - 1) k * Real.cos ((↑(0 - 1) - 2 * ↑k) * θ))
        | zero => simp
        --> ih : ∀ m < n + 1 + 1, …;  h : n + 1 + 1 < K + 1
        --> r : ∀ (k : ℕ), cosCoef (n + 1 + 1) k = ((2 * ↑(n + 1) + 1) / 2 * cosCoef (n + 1) k + if k = 0 then 0 else (2 * ↑(n + 1) + 1) / 2 * cosCoef (n + 1) (k - 1) - ↑(n + 1) * cosCoef (n + 1 - 1) (k - 1)) / (↑(n + 1) + 1)
        --> ⊢ ↑(n + 1) * (cosCoef (n + 1 - 1) k * Real.cos ((↑(n + 1) - 2 * ↑k) * θ - θ)) = ↑(n + 1) * (cosCoef (n + 1 - 1) k * Real.cos ((↑(n + 1 - 1) - 2 * ↑k) * θ))
        | succ n => rw [Nat.add_sub_cancel]; push_cast; /-> ⊢ (↑n + 1) * (cosCoef n k * Real.cos ((↑n + 1 - 2 * ↑k) * θ - θ)) = (↑n + 1) * (cosCoef n k * Real.cos ((↑n - 2 * ↑k) * θ)) -/ ring_nf
      rw [show P (n + 1) (Real.cos θ) = ((2 * n + 1) * (Real.cos θ * P n (Real.cos θ)) - n * P (n - 1) (Real.cos θ)) / (n + 1) by
        rw [x_mul_P]; field_simp; ring, ← h0, ← @ih n (by omega) K (by omega)]
      --> ⊢ … = ((2 * ↑n + 1) * (Real.cos θ * ∑ k ∈ range K, cosCoef n k * Real.cos ((↑n - 2 * ↑k) * θ)) - ∑ k ∈ range K, ↑n * (cosCoef (n - 1) k * Real.cos ((↑n - 2 * ↑k) * θ - θ))) / (↑n + 1)
      simp only [r, div_mul_eq_mul_div _ ((n:ℝ) + 1), ← sum_div]
      --> ⊢ (∑ i ∈ range (K + 1), ((2 * ↑n + 1) / 2 * cosCoef n i + if i = 0 then 0 else (2 * ↑n + 1) / 2 * cosCoef n (i - 1) - ↑n * cosCoef (n - 1) (i - 1)) * Real.cos ((↑(n + 1) - 2 * ↑i) * θ)) / (↑n + 1) = …
      congr 1
      --> ⊢ ∑ i ∈ range (K + 1), … = … - …
      simp only [add_mul _ (ite _ _ _), sum_add_distrib]
      --> ⊢ ∑ x ∈ range (K + 1), (2 * ↑n + 1) / 2 * cosCoef n x * Real.cos ((↑(n + 1) - 2 * ↑x) * θ) + ∑ x ∈ range (K + 1), (if x = 0 then 0 else (2 * ↑n + 1) / 2 * cosCoef n (x - 1) - ↑n * cosCoef (n - 1) (x - 1)) * Real.cos ((↑(n + 1) - 2 * ↑x) * θ) = …
      rw [sum_range_succ, sum_range_succ', @cosCoef_zero n K (by omega)]
      --> ⊢ ∑ x ∈ range K, … + (2 * ↑n + 1) / 2 * 0 * Real.cos ((↑(n + 1) - 2 * ↑K) * θ) + (∑ k ∈ range K, (if k + 1 = 0 then 0 else (2 * ↑n + 1) / 2 * cosCoef n (k + 1 - 1) - ↑n * cosCoef (n - 1) (k + 1 - 1)) * Real.cos ((↑(n + 1) - 2 * ↑(k + 1)) * θ) + (if 0 = 0 then 0 else (2 * ↑n + 1) / 2 * cosCoef n (0 - 1) - ↑n * cosCoef (n - 1) (0 - 1)) * Real.cos ((↑(n + 1) - 2 * ↑0) * θ)) = …
      simp only [mul_zero, zero_mul, add_zero, if_true, mul_sum, ← sum_add_distrib, ← sum_sub_distrib]
      --> ⊢ ∑ x ∈ range K, (… + (if x + 1 = 0 then 0 else (2 * ↑n + 1) / 2 * cosCoef n (x + 1 - 1) - ↑n * cosCoef (n - 1) (x + 1 - 1)) * Real.cos ((↑(n + 1) - 2 * ↑(x + 1)) * θ)) = ∑ x ∈ range K, ((2 * ↑n + 1) * (Real.cos θ * (cosCoef n x * Real.cos ((↑n - 2 * ↑x) * θ))) - ↑n * (cosCoef (n - 1) x * Real.cos ((↑n - 2 * ↑x) * θ - θ)))
      refine sum_congr rfl fun k _ => ?_
      --> k : ℕ;  x✝ : k ∈ range K
      --> ⊢ (2 * ↑n + 1) / 2 * cosCoef n k * Real.cos ((↑(n + 1) - 2 * ↑k) * θ) + (if k + 1 = 0 then 0 else (2 * ↑n + 1) / 2 * cosCoef n (k + 1 - 1) - ↑n * cosCoef (n - 1) (k + 1 - 1)) * Real.cos ((↑(n + 1) - 2 * ↑(k + 1)) * θ) = (2 * ↑n + 1) * (Real.cos θ * (cosCoef n k * Real.cos ((↑n - 2 * ↑k) * θ))) - ↑n * (cosCoef (n - 1) k * Real.cos ((↑n - 2 * ↑k) * θ - θ))
      rw [if_neg (by omega), Nat.add_sub_cancel, show ((n + 1 : ℕ) - 2 * k) * θ = (n - 2 * k) * θ + θ by push_cast; /-> ⊢ (↑n + 1 - 2 * ↑k) * θ = (↑n - 2 * ↑k) * θ + θ -/ ring,
        show ((n + 1 : ℕ) - 2 * (k + 1 : ℕ)) * θ = (n - 2 * k) * θ - θ by push_cast; ring, Real.cos_add, Real.cos_sub]
      --> ⊢ (2 * ↑n + 1) / 2 * cosCoef n k * (Real.cos ((↑n - 2 * ↑k) * θ) * Real.cos θ - Real.sin ((↑n - 2 * ↑k) * θ) * Real.sin θ) + ((2 * ↑n + 1) / 2 * cosCoef n k - ↑n * cosCoef (n - 1) k) * (Real.cos ((↑n - 2 * ↑k) * θ) * Real.cos θ + Real.sin ((↑n - 2 * ↑k) * θ) * Real.sin θ) = … - ↑n * (cosCoef (n - 1) k * (Real.cos ((↑n - 2 * ↑k) * θ) * Real.cos θ + Real.sin ((↑n - 2 * ↑k) * θ) * Real.sin θ))
      ring

lemma sum_extend {F : ℕ → ℝ} {K N : ℕ} (h : K ≤ N) (h0 : ∀ b, K ≤ b → b < N → F b = 0) :
    ∑ b ∈ range K, F b = ∑ b ∈ range N, F b :=
  sum_subset (range_mono h) fun b h1 h2 => h0 b (by simpa using h2) (by simpa using h1)

def rect (a b c d : ℝ) : Set (ℝ × ℝ) := Set.Ioc a b ×ˢ Set.Ioc c d

lemma measurable_rect (a b c d : ℝ) : MeasurableSet (rect a b c d) :=
  measurableSet_Ioc.prod measurableSet_Ioc

lemma integrable_rect {f : ℝ × ℝ → ℝ} (hf : Continuous f) (a b c d : ℝ) :
    IntegrableOn f (rect a b c d) :=
  (hf.continuousOn.integrableOn_compact (isCompact_Icc.prod isCompact_Icc)).mono_set
    (Set.prod_mono Set.Ioc_subset_Icc_self Set.Ioc_subset_Icc_self)

lemma integral_rect {f : ℝ × ℝ → ℝ} (hf : Continuous f) {a b c d : ℝ} (h1 : a ≤ b) (h2 : c ≤ d) :
    ∫ p in rect a b c d, f p = ∫ x in a..b, ∫ y in c..d, f (x, y) := by
  simp only [intervalIntegral.integral_of_le h1, intervalIntegral.integral_of_le h2]
  --> ⊢ ∫ (p : ℝ × ℝ) in rect a b c d, f p = ∫ (x : ℝ) in Set.Ioc a b, ∫ (y : ℝ) in Set.Ioc c d, f (x, y) ∂volume ∂volume
  exact setIntegral_prod f (integrable_rect hf a b c d)

lemma integral_rect_swap (f : ℝ × ℝ → ℝ) (a b c d : ℝ) :
    ∫ p in rect a b c d, f p.swap = ∫ p in rect c d a b, f p :=
  setIntegral_prod_swap _ _ f

def av2 : C2 →ₗ[ℝ] ℝ where
  toFun f := (∫ p in rect (-1) 1 (-1) 1, f p) / 4
  map_add' f g := by
    --> ⊢ (∫ (p : ℝ × ℝ) in rect (-1) 1 (-1) 1, (f + g) p) / 4 = (∫ (p : ℝ × ℝ) in rect (-1) 1 (-1) 1, f p) / 4 + (∫ (p : ℝ × ℝ) in rect (-1) 1 (-1) 1, g p) / 4
    simp only [ContinuousMap.add_apply]
    --> ⊢ (∫ (p : ℝ × ℝ) in rect (-1) 1 (-1) 1, f p + g p) / 4 = …
    rw [integral_add (integrable_rect f.continuous ..) (integrable_rect g.continuous ..), add_div]
  map_smul' c f := by simp [integral_const_mul, mul_div_assoc]

lemma av2_def (f : C2) : av2 f = (∫ p in rect (-1) 1 (-1) 1, f p) / 4 := rfl

lemma av2_iter (f : C2) : av2 f = (∫ x in (-1:ℝ)..1, ∫ y in (-1:ℝ)..1, f (x, y)) / 4 := by
  rw [av2_def, integral_rect f.continuous (by norm_num) (by norm_num)]

lemma av2_mono {f g : C2} (h : ∀ x y, |x| ≤ 1 → |y| ≤ 1 → f (x, y) ≤ g (x, y)) : av2 f ≤ av2 g := by
  refine div_le_div_of_nonneg_right ?_ (by norm_num)
  --> ⊢ ∫ (p : ℝ × ℝ) in rect (-1) 1 (-1) 1, f p ≤ ∫ (p : ℝ × ℝ) in rect (-1) 1 (-1) 1, g p
  exact setIntegral_mono_on (integrable_rect f.continuous ..) (integrable_rect g.continuous ..)
    (measurable_rect ..) fun p hp => h _ _ (abs_le.2 ⟨hp.1.1.le, hp.1.2⟩) (abs_le.2 ⟨hp.2.1.le, hp.2.2⟩)

lemma av2_sq_nonneg (f : C2) : 0 ≤ av2 (f * f) := by
  simpa using av2_mono (f := 0) (g := f * f) fun x y _ _ => mul_self_nonneg _

def sw (f : C2) : C2 := ⟨fun p => f p.swap, by fun_prop⟩
@[simp] lemma sw_apply (f : C2) (p) : sw f p = f p.swap := rfl

lemma av2_sw (f : C2) : av2 (sw f) = av2 f := congrArg (· / 4) (integral_rect_swap f ..)

def tens : C1 →ₗ[ℝ] C1 →ₗ[ℝ] C2 :=
  LinearMap.mk₂ ℝ (fun f g => ⟨fun p => f p.1 * g p.2, by fun_prop⟩)
    (by intros; ext; simp; ring) (by intros; ext; simp; /-> c✝ : ℝ;  m✝ n✝ : C1;  a✝ : ℝ × ℝ  ⊢ c✝ * m✝ a✝.1 * n✝ a✝.2 = c✝ * (m✝ a✝.1 * n✝ a✝.2) -/ ring)
    (by intros; ext; simp; ring) (by intros; ext; simp; /-> c✝ : ℝ;  m✝ n✝ : C1;  a✝ : ℝ × ℝ  ⊢ m✝ a✝.1 * (c✝ * n✝ a✝.2) = c✝ * (m✝ a✝.1 * n✝ a✝.2) -/ ring)
@[simp] lemma tens_apply (f g : C1) (p) : tens f g p = f p.1 * g p.2 := rfl

end FEM
end
/-! # The projection onto polynomials, and the explicit constant in its error -/
noncomputable section
namespace FEM
open Finset Numerics

/-- The coefficient and the squared norm of the Legendre mode `n` of `f`. -/
def c1 (f : C1) (n : ℕ) : ℝ := (2 * n + 1) * av (f * P n)
def en (f : C1) (n : ℕ) : ℝ := c1 f n ^ 2 / (2 * n + 1)
def poly (p : ℕ) (c : ℕ → ℝ) : C1 := ∑ n ∈ range p, c n • P n
/-- The error of the projection onto the modes below `p`. -/
def err (p : ℕ) (f : C1) : C1 := f - poly p (c1 f)

lemma poly_apply (p c x) : poly p c x = ∑ n ∈ range p, c n * P n x := by simp [poly]
lemma en_nonneg (f n) : 0 ≤ en f n := by unfold en; /-> ⊢ 0 ≤ c1 f n ^ 2 / (2 * ↑n + 1) -/ positivity

lemma av_mono {f g : C1} (h : ∀ x, |x| ≤ 1 → f x ≤ g x) : av f ≤ av g :=
  div_le_div_of_nonneg_right (intervalIntegral.integral_mono_on (by norm_num) (f.continuous.intervalIntegrable _ _)
    (g.continuous.intervalIntegrable _ _) fun x hx => h x (abs_le.2 hx)) (by norm_num)

lemma av_sq_nonneg (f : C1) : 0 ≤ av (f * f) := by
  simpa using av_mono (f := 0) (g := f * f) fun x _ => mul_self_nonneg _

lemma av_mul_poly (f p c) : av (f * poly p c) = ∑ n ∈ range p, c n * c1 f n / (2 * n + 1) := by
  simp only [poly, mul_sum, map_sum, mul_smul_comm, map_smul, smul_eq_mul, c1]
  --> ⊢ ∑ x ∈ range p, c x * av (f * P x) = ∑ n ∈ range p, c n * ((2 * ↑n + 1) * av (f * P n)) / (2 * ↑n + 1)
  exact sum_congr rfl fun n _ => by field_simp

lemma c1_poly (p c n) : c1 (poly p c) n = if n < p then c n else 0 := by
  simp [c1, poly, sum_mul, av_PP]
  --> ⊢ (if n < p then (2 * ↑n + 1) * (c n * (2 * ↑n + 1)⁻¹) else 0) = if n < p then c n else 0
  split_ifs <;> field_simp

lemma norm_poly (p c) : av (poly p c * poly p c) = ∑ n ∈ range p, c n ^ 2 / (2 * n + 1) := by
  rw [av_mul_poly]; /-> ⊢ ∑ n ∈ range p, c n * c1 (poly p c) n / (2 * ↑n + 1) = ∑ n ∈ range p, c n ^ 2 / (2 * ↑n + 1) -/ exact sum_congr rfl fun n hn => by rw [c1_poly, if_pos (mem_range.1 hn), sq]

lemma dist_poly (f p c) : av ((f - poly p c) * (f - poly p c)) =
    av (f * f) - ∑ n ∈ range p, en f n + ∑ n ∈ range p, (c n - c1 f n) ^ 2 / (2 * n + 1) := by
  rw [show (f - poly p c) * (f - poly p c) = f * f + (poly p c * poly p c - f * poly p c - f * poly p c) by ring]
  --> ⊢ av (f * f + (poly p c * poly p c - f * poly p c - f * poly p c)) = …
  simp only [map_add, map_sub]
  --> ⊢ av (f * f) + (av (poly p c * poly p c) - av (f * poly p c) - av (f * poly p c)) = …
  rw [norm_poly, av_mul_poly, sub_add_eq_add_sub, add_sub_assoc]
  --> ⊢ av (f * f) + (∑ n ∈ range p, c n ^ 2 / (2 * ↑n + 1) - ∑ n ∈ range p, c n * c1 f n / (2 * ↑n + 1) - ∑ n ∈ range p, c n * c1 f n / (2 * ↑n + 1)) = av (f * f) + (… - ∑ n ∈ range p, en f n)
  simp only [← sum_sub_distrib]
  --> ⊢ av (f * f) + ∑ x ∈ range p, (c x ^ 2 / (2 * ↑x + 1) - c x * c1 f x / (2 * ↑x + 1) - c x * c1 f x / (2 * ↑x + 1)) = av (f * f) + ∑ x ∈ range p, ((c x - c1 f x) ^ 2 / (2 * ↑x + 1) - en f x)
  exact congrArg _ (sum_congr rfl fun n _ => by rw [en]; /-> n : ℕ;  x✝ : n ∈ range p  ⊢ c n ^ 2 / (2 * ↑n + 1) - c n * c1 f n / (2 * ↑n + 1) - c n * c1 f n / (2 * ↑n + 1) = (c n - c1 f n) ^ 2 / (2 * ↑n + 1) - c1 f n ^ 2 / (2 * ↑n + 1) -/ ring)

lemma norm_err (p f) : av (err p f * err p f) = av (f * f) - ∑ n ∈ range p, en f n := by
  rw [err, dist_poly]; /-> ⊢ av (f * f) - ∑ n ∈ range p, en f n + ∑ n ∈ range p, (c1 f n - c1 f n) ^ 2 / (2 * ↑n + 1) = av (f * f) - ∑ n ∈ range p, en f n -/ simp

lemma err_orth (f) {p n} (h : n < p) : av (err p f * P n) = 0 := by
  have := (c1_poly p (c1 f) n).trans (if_pos h)
  --> this : c1 (poly p (c1 f)) n = c1 f n
  rw [err, sub_mul, map_sub, mul_left_cancel₀ (a := 2 * (n:ℝ) + 1) (by positivity) this, sub_self]

lemma bessel (f p) : ∑ n ∈ range p, en f n ≤ av (f * f) := by
  linarith [norm_err p f, av_sq_nonneg (err p f)]

lemma parseval (f : C1) {b : ℝ} (h : ∀ K, ∑ n ∈ range K, en f n ≤ b) : av (f * f) ≤ b := by
  refine le_of_forall_pos_le_add fun ε hε => ?_
  --> ε : ℝ;  hε : 0 < ε  ⊢ av (f * f) ≤ b + ε
  obtain ⟨q, near⟩ := exists_polynomial_near_of_continuousOn (-1) 1 f f.continuous.continuousOn _ (Real.sqrt_pos.2 hε)
  --> q : Polynomial ℝ;  near : ∀ x ∈ Set.Icc (-1) 1, |Polynomial.eval x q - f x| < √ε
  obtain ⟨K, c, hc⟩ : ∃ K c, ∀ x, poly K c x = q.eval x :=
    ⟨q.natDegree + 1, fun n => ∑ a ∈ range (q.natDegree + 1), q.coeff a * powLeg a n, fun x => by
      --> x : ℝ
      --> ⊢ (poly (q.natDegree + 1) fun n => ∑ a ∈ range (q.natDegree + 1), q.coeff a * powLeg a n) x = Polynomial.eval x q
      simp only [poly_apply, Polynomial.eval_eq_sum_range, sum_mul, mul_assoc]
      --> ⊢ ∑ x_1 ∈ range (q.natDegree + 1), ∑ x_2 ∈ range (q.natDegree + 1), q.coeff x_2 * (powLeg x_2 x_1 * (P x_1) x) = ∑ i ∈ range (q.natDegree + 1), q.coeff i * x ^ i
      rw [sum_comm]
      --> ⊢ ∑ y ∈ range (q.natDegree + 1), ∑ x_1 ∈ range (q.natDegree + 1), q.coeff y * (powLeg y x_1 * (P x_1) x) = …
      exact sum_congr rfl fun a ha => by rw [pow_eq_sum (mem_range.1 ha), mul_sum]⟩
  have h2 : av ((f - poly K c) * (f - poly K c)) ≤ av (ε • 1) := av_mono fun x hx => by
    --> x : ℝ;  hx : |x| ≤ 1  ⊢ ((f - poly K c) * (f - poly K c)) x ≤ (ε • 1) x
    have := (near x (abs_le.1 hx)).le
    --> this : |Polynomial.eval x q - f x| ≤ √ε
    rw [Real.le_sqrt (abs_nonneg _) hε.le] at this
    --> this : |Polynomial.eval x q - f x| ^ 2 ≤ ε
    simp [hc] at this ⊢; /-> this : (Polynomial.eval x q - f x) ^ 2 ≤ ε  ⊢ (f x - Polynomial.eval x q) * (f x - Polynomial.eval x q) ≤ ε -/ linarith
  have h3 : av 1 = 1 := by norm_num [av_def]
  rw [map_smul, h3, smul_eq_mul, dist_poly] at h2
  --> h2 : av (f * f) - ∑ n ∈ range K, en f n + ∑ n ∈ range K, (c n - c1 f n) ^ 2 / (2 * ↑n + 1) ≤ ε * 1
  have : 0 ≤ ∑ n ∈ range K, (c n - c1 f n) ^ 2 / (2 * n + 1) := by positivity
  linarith [h K]

/-- `g` is the derivative of `f`, as far as polynomials can tell. -/
def WD (f g : C1) : Prop := ∀ n, av (g * P n) + av (f * D n) = (f 1 - (-1) ^ n * f (-1)) / 2

/-- The unknowns of an interval: the values at its ends, then the Legendre coefficients. -/
def unk (f : C1) (c : ℕ) : ℝ := if c = 0 then f (-1) else if c = 1 then f 1 else c1 f (c - 2)

/-- The unknowns determine the low modes of the derivative. -/
lemma slope_sum {f g : C1} (h : WD f g) {m p : ℕ} (hm : m ≤ p) :
    ∑ c ∈ range (p + 2), Numerics.slope m c * unk f c = av (g * P m) := by
  rw [← sum_extend (K := m + 2) (by omega) fun i hi _ => by
    --> i : ℕ;  hi : m + 2 ≤ i;  x✝ : i < p + 2  ⊢ Numerics.slope m i * unk f i = 0
    rw [Numerics.slope, if_neg (by omega), if_neg (by omega), if_neg (by omega), zero_mul]]
  --> ⊢ ∑ b ∈ range (m + 2), Numerics.slope m b * unk f b = av (g * P m)
  clear hm
  have h1 : av (f * D m) = ∑ i ∈ range m, if (m + i) % 2 = 1 then c1 f i else 0 := by
    induction m using Nat.twoStepInduction with
    --> ⊢ av (f * D 0) = ∑ i ∈ range 0, if (0 + i) % 2 = 1 then c1 f i else 0
    | zero => simp
    | one =>
      --> ⊢ av (f * D 1) = ∑ i ∈ range 1, if (1 + i) % 2 = 1 then c1 f i else 0
      have : D 1 = 1 := by ext; /-> a✝ : ℝ  ⊢ (D 1) a✝ = 1 a✝ -/ simp [D_succ]
      simp [c1, this]
    | more m ih _ =>
      --> ih : av (f * D m) = ∑ i ∈ range m, if (m + i) % 2 = 1 then c1 f i else 0
      --> a✝ : av (f * D (m + 1)) = ∑ i ∈ range (m + 1), if (m + 1 + i) % 2 = 1 then c1 f i else 0
      --> ⊢ av (f * D (m + 2)) = ∑ i ∈ range (m + 2), if (m + 2 + i) % 2 = 1 then c1 f i else 0
      rw [sum_range_succ, sum_range_succ, if_neg (by omega), if_pos (by omega)]
      --> ⊢ av (f * D (m + 2)) = (∑ x ∈ range m, if (m + 2 + x) % 2 = 1 then c1 f x else 0) + 0 + c1 f (m + 1)
      simp only [show ∀ i, (m + 2 + i) % 2 = (m + i) % 2 by omega]
      --> ⊢ av (f * D (m + 2)) = (∑ x ∈ range m, if (m + x) % 2 = 1 then c1 f x else 0) + 0 + c1 f (m + 1)
      rw [← ih, D_add_two]
      --> ⊢ av (f * (D m + (2 * ↑m + 3) • P (m + 1))) = av (f * D m) + 0 + c1 f (m + 1)
      simp only [c1, mul_add, map_add, mul_smul_comm, map_smul, smul_eq_mul]; push_cast; /-> ⊢ av (f * D m) + (2 * ↑m + 3) * av (f * P (m + 1)) = av (f * D m) + 0 + (2 * (↑m + 1) + 1) * av (f * P (m + 1)) -/ ring
  have h2 : ∑ i ∈ range m, Numerics.slope m (i + 1 + 1) * unk f (i + 1 + 1) =
      -∑ i ∈ range m, if (m + i) % 2 = 1 then c1 f i else 0 := by
    rw [← sum_neg_distrib]
    --> ⊢ … = ∑ x ∈ range m, -if (m + x) % 2 = 1 then c1 f x else 0
    refine sum_congr rfl fun i hi => ?_
    --> i : ℕ;  hi : i ∈ range m
    --> ⊢ Numerics.slope m (i + 1 + 1) * unk f (i + 1 + 1) = -if (m + i) % 2 = 1 then c1 f i else 0
    have := mem_range.1 hi
    --> this : i < m
    rw [Numerics.slope, if_neg (by omega), if_neg (by omega)]
    --> ⊢ (if i + 1 + 1 < m + 2 ∧ (m + (i + 1 + 1)) % 2 = 1 then -1 else 0) * unk f (i + 1 + 1) = …
    split_ifs <;> first | omega | simp [unk]
  rw [sum_range_succ', sum_range_succ', h2, ← h1]
  --> ⊢ -av (f * D m) + Numerics.slope m (0 + 1) * unk f (0 + 1) + Numerics.slope m 0 * unk f 0 = av (g * P m)
  simp [Numerics.slope, unk]
  --> ⊢ -av (f * D m) + 2⁻¹ * f 1 + -(-1) ^ m / 2 * f (-1) = av (g * P m)
  linear_combination -h m

lemma const_pos {p : ℕ} (hp : 0 < p) : 0 < 4 * (p:ℝ) ^ 2 - 1 := by
  have : (1:ℝ) ≤ p := by exact_mod_cast hp
  nlinarith

lemma mode_le {f g : C1} (h : WD f g) {p n : ℕ} (hp : 0 < p) (hn : p ≤ n) :
    en f n ≤ 2 / (4 * (p:ℝ) ^ 2 - 1) * (en g (n - 1) + en g (n + 1)) := by
  obtain ⟨m, rfl⟩ : ∃ m, n = m + 1 := ⟨n - 1, by omega⟩
  --> ⊢ en f (m + 1) ≤ 2 / (4 * ↑p ^ 2 - 1) * (en g (m + 1 - 1) + en g (m + 1 + 1))
  have h1 := h (m + 2)
  --> h1 : av (g * P (m + 2)) + av (f * D (m + 2)) = (f 1 - (-1) ^ (m + 2) * f (-1)) / 2
  rw [pow_add, neg_one_sq, mul_one, ← h m, D_add_two] at h1
  --> h1 : av (g * P (m + 2)) + av (f * (D m + (2 * ↑m + 3) • P (m + 1))) = av (g * P m) + av (f * D m)
  simp only [map_add, map_smul, mul_add, mul_smul_comm, smul_eq_mul] at h1
  --> h1 : av (g * P (m + 2)) + (av (f * D m) + (2 * ↑m + 3) * av (f * P (m + 1))) = av (g * P m) + av (f * D m)
  have h3 : av (f * P (m + 1)) = (av (g * P m) - av (g * P (m + 2))) / (2 * m + 3) := by
    rw [eq_div_iff (by positivity)]; /-> ⊢ av (f * P (m + 1)) * (2 * ↑m + 3) = av (g * P m) - av (g * P (m + 2)) -/ linarith
  have hI1 : (1:ℝ) ≤ p := by exact_mod_cast hp
  have hI2 : (p:ℝ) ≤ m + 1 := by exact_mod_cast hn
  change _ ≤ _ * (en g m + en g (m + 2))
  --> ⊢ en f (m + 1) ≤ 2 / (4 * ↑p ^ 2 - 1) * (en g m + en g (m + 2))
  calc _ ≤ 2 / ((2 * (m:ℝ) + 1) * (2 * m + 3)) * (en g m + en g (m + 2)) := by
        simp only [en, c1, h3]
        --> ⊢ ((2 * ↑(m + 1) + 1) * ((av (g * P m) - av (g * P (m + 2))) / (2 * ↑m + 3))) ^ 2 / (2 * ↑(m + 1) + 1) ≤ 2 / ((2 * ↑m + 1) * (2 * ↑m + 3)) * (((2 * ↑m + 1) * av (g * P m)) ^ 2 / (2 * ↑m + 1) + ((2 * ↑(m + 2) + 1) * av (g * P (m + 2))) ^ 2 / (2 * ↑(m + 2) + 1))
        generalize av (g * P m) = a, av (g * P (m + 2)) = b
        --> a b : ℝ
        --> ⊢ ((2 * ↑(m + 1) + 1) * ((a - b) / (2 * ↑m + 3))) ^ 2 / (2 * ↑(m + 1) + 1) ≤ 2 / ((2 * ↑m + 1) * (2 * ↑m + 3)) * (((2 * ↑m + 1) * a) ^ 2 / (2 * ↑m + 1) + ((2 * ↑(m + 2) + 1) * b) ^ 2 / (2 * ↑(m + 2) + 1))
        rw [← sub_nonneg]
        --> ⊢ 0 ≤ … - ((2 * ↑(m + 1) + 1) * ((a - b) / (2 * ↑m + 3))) ^ 2 / (2 * ↑(m + 1) + 1)
        refine le_of_le_of_eq (b := ((a + b) ^ 2 + 8 * b ^ 2 / (2 * m + 1)) / (2 * m + 3)) (by positivity) ?_
        --> ⊢ ((a + b) ^ 2 + 8 * b ^ 2 / (2 * ↑m + 1)) / (2 * ↑m + 3) = …
        push_cast; field_simp; /-> ⊢ ((a + b) ^ 2 * (2 * ↑m + 1) + b ^ 2 * 8) * (2 * ↑m + 3) = 2 * (2 * ↑m + 3) * (a ^ 2 * (2 * ↑m + 1) + b ^ 2 * (2 * (↑m + 2) + 1)) - (2 * ↑m + 1) * (2 * (↑m + 1) + 1) * (a - b) ^ 2 -/ ring
    _ ≤ _ := mul_le_mul_of_nonneg_right
        (div_le_div_of_nonneg_left (by norm_num) (by nlinarith) (by nlinarith))
        (add_nonneg (en_nonneg ..) (en_nonneg ..))

/-- **The projection error** is bounded by the unresolved part of the derivative, with the constant `4 / (4 p² - 1)`. -/
theorem projection_error {f g : C1} (h : WD f g) {p : ℕ} (hp : 0 < p) :
    av (err p f * err p f) ≤ 4 / (4 * (p:ℝ) ^ 2 - 1) * av (err (p - 1) g * err (p - 1) g) := by
  have more (f) {a b} (h : a ≤ b) : ∑ n ∈ range a, en f n ≤ ∑ n ∈ range b, en f n :=
    sum_le_sum_of_subset_of_nonneg (range_mono h) fun _ _ _ => en_nonneg ..
  rw [norm_err p, sub_le_iff_le_add']
  --> ⊢ av (f * f) ≤ ∑ n ∈ range p, en f n + 4 / (4 * ↑p ^ 2 - 1) * av (err (p - 1) g * err (p - 1) g)
  refine parseval f fun K => (more f (Nat.le_add_left K p)).trans ?_
  --> K : ℕ  ⊢ ∑ n ∈ range (p + K), en f n ≤ …
  have key (q) (hq : p - 1 ≤ q) : ∑ r ∈ range K, en g (q + r) ≤ av (err (p - 1) g * err (p - 1) g) := by
    linarith [norm_err (p - 1) g, bessel g (q + K), sum_range_add (en g) q K, more g hq]
  rw [sum_range_add, add_le_add_iff_left]
  --> ⊢ ∑ x ∈ range K, en f (p + x) ≤ 4 / (4 * ↑p ^ 2 - 1) * av (err (p - 1) g * err (p - 1) g)
  refine (sum_le_sum fun r _ => mode_le h hp (p.le_add_right r)).trans ?_
  --> ⊢ ∑ i ∈ range K, 2 / (4 * ↑p ^ 2 - 1) * (en g (p + i - 1) + en g (p + i + 1)) ≤ …
  simp only [show ∀ r, p + r - 1 = p - 1 + r by omega, add_right_comm p _ 1]
  --> ⊢ ∑ x ∈ range K, 2 / (4 * ↑p ^ 2 - 1) * (en g (p - 1 + x) + en g (p + 1 + x)) ≤ …
  rw [← mul_sum, sum_add_distrib]
  --> ⊢ 2 / (4 * ↑p ^ 2 - 1) * (∑ x ∈ range K, en g (p - 1 + x) + ∑ x ∈ range K, en g (p + 1 + x)) ≤ …
  have := const_pos hp
  --> this : 0 < 4 * ↑p ^ 2 - 1
  exact (mul_le_mul_of_nonneg_left (add_le_add (key _ le_rfl) (key _ (by omega))) (by positivity)).trans_eq (by ring)

/-! The same on a mapped interval. A function there is `om β * f`, and its derivative is proportional to `om β * g`.
In these terms the measure is uniform. -/

def om (β : ℝ) : C1 := 1 - β • Xc
@[simp] lemma om_apply (β x) : om β x = 1 - β * x := rfl

def MD (β : ℝ) (f g : C1) : Prop := ∀ n, av (g * P n) + av (f * (om β * om β * D n - β • (om β * P n))) =
  (1 - β) ^ 2 / 2 * f 1 - (-1) ^ n * (1 + β) ^ 2 / 2 * f (-1)

lemma MD.of_deriv {β} {f g : C1} (h : ∀ x, |x| ≤ 1 → ∃ d, HasDerivAt (fun x => (1 - β * x) * f x) d x ∧ g x = (1 - β * x) * d) :
    MD β f g := fun n => by
  --> ⊢ av (g * P n) + av (f * (om β * om β * D n - β • (om β * P n))) = (1 - β) ^ 2 / 2 * f 1 - (-1) ^ n * (1 + β) ^ 2 / 2 * f (-1)
  rw [← map_add, av_def, intervalIntegral.integral_eq_sub_of_hasDerivAt (f := fun x => (1 - β * x) * ((1 - β * x) * f x) * P n x)
    (fun x hx => ?_) (Continuous.intervalIntegrable (by fun_prop) _ _), P_one, P_neg_one]
  --> ⊢ ((1 - β * 1) * ((1 - β * 1) * f 1) * 1 - (1 - β * -1) * ((1 - β * -1) * f (-1)) * (-1) ^ n) / 2 = …
  · ring
  --> x : ℝ;  hx : x ∈ Set.uIcc (-1) 1
  --> ⊢ HasDerivAt (fun x => (1 - β * x) * ((1 - β * x) * f x) * (P n) x) ((g * P n + f * …) x) x
  obtain ⟨d, h1, h2⟩ := h x (abs_le.2 (by simpa using hx))
  --> d : ℝ;  h1 : HasDerivAt (fun x => (1 - β * x) * f x) d x;  h2 : g x = (1 - β * x) * d
  exact (((((hasDerivAt_id' x).const_mul β).const_sub 1).fun_mul h1).fun_mul (P_derivs n x).1).congr_deriv (by simp [h2]; /-> ⊢ (-(β * ((1 - β * x) * f x)) + (1 - β * x) * d) * (P n) x + (1 - β * x) * ((1 - β * x) * f x) * (D n) x = (1 - β * x) * d * (P n) x + f x * ((1 - β * x) * (1 - β * x) * (D n) x - β * ((1 - β * x) * (P n) x)) -/ ring)

lemma MD.wd {β f g} (h : MD β f g) : WD (om β * (om β * f)) (g - β • (om β * f)) := fun n => by
  --> ⊢ av ((g - β • (om β * f)) * P n) + av (om β * (om β * f) * D n) = ((om β * (om β * f)) 1 - (-1) ^ n * (om β * (om β * f)) (-1)) / 2
  refine Eq.trans ?_ ((h n).trans (by simp; /-> ⊢ (1 - β) ^ 2 / 2 * f 1 - (-1) ^ n * (1 + β) ^ 2 / 2 * f (-1) = ((1 - β) * ((1 - β) * f 1) - (-1) ^ n * ((1 + β) * ((1 + β) * f (-1)))) / 2 -/ ring))
  --> ⊢ … = av (g * P n) + av (f * (om β * om β * D n - β • (om β * P n)))
  rw [← map_add, ← map_add]; congr 1; ext; simp; /-> ⊢ (g a✝ - β * ((1 - β * a✝) * f a✝)) * (P n) a✝ + (1 - β * a✝) * ((1 - β * a✝) * f a✝) * (D n) a✝ = g a✝ * (P n) a✝ + f a✝ * ((1 - β * a✝) * (1 - β * a✝) * (D n) a✝ - β * ((1 - β * a✝) * (P n) a✝)) -/ ring

lemma c1_om (β f n) : c1 (om β * f) n = c1 f n - β * (ladder n 0 * c1 f (n - 1) + ladder n 1 * c1 f (n + 1)) := by
  have : (2 * (n:ℝ) + 1) • (om β * f * P n) =
      (2 * (n:ℝ) + 1) • (f * P n) - β • ((n:ℝ) • (f * P (n - 1)) + ((n:ℝ) + 1) • (f * P (n + 1))) := by
    ext x; simp; /-> x : ℝ  ⊢ (2 * ↑n + 1) * ((1 - β * x) * f x * (P n) x) = (2 * ↑n + 1) * (f x * (P n) x) - (β * (↑n * (f x * (P (n - 1)) x)) + β * ((↑n + 1) * (f x * (P (n + 1)) x))) -/ linear_combination -β * f x * x_mul_P n x
  have := congrArg av this
  --> this : av ((2 * ↑n + 1) • (om β * f * P n)) = av ((2 * ↑n + 1) • (f * P n) - …)
  simp only [map_add, map_sub, map_smul, smul_eq_mul] at this
  --> this : (2 * ↑n + 1) * av (om β * f * P n) = (2 * ↑n + 1) * av (f * P n) - β * (↑n * av (f * P (n - 1)) + (↑n + 1) * av (f * P (n + 1)))
  rw [c1, this, c1]; congr 3
  --> ⊢ ↑n * av (f * P (n - 1)) = ladder n 0 * c1 f (n - 1)
  · cases n with
    --> this✝ : (2 * ↑0 + 1) • (om β * f * P 0) = (2 * ↑0 + 1) • (f * P 0) - β • (↑0 • (f * P (0 - 1)) + (↑0 + 1) • (f * P (0 + 1)))
    --> this : (2 * ↑0 + 1) * av (om β * f * P 0) = (2 * ↑0 + 1) * av (f * P 0) - β * (↑0 * av (f * P (0 - 1)) + (↑0 + 1) * av (f * P (0 + 1)))
    --> ⊢ ↑0 * av (f * P (0 - 1)) = ladder 0 0 * c1 f (0 - 1)
    | zero => simp [ladder]
    --> this✝ : (2 * ↑(n + 1) + 1) • (om β * f * P (n + 1)) = (2 * ↑(n + 1) + 1) • (f * P (n + 1)) - β • (↑(n + 1) • (f * P (n + 1 - 1)) + (↑(n + 1) + 1) • (f * P (n + 1 + 1)))
    --> this : (2 * ↑(n + 1) + 1) * av (om β * f * P (n + 1)) = (2 * ↑(n + 1) + 1) * av (f * P (n + 1)) - β * (↑(n + 1) * av (f * P (n + 1 - 1)) + (↑(n + 1) + 1) * av (f * P (n + 1 + 1)))
    --> ⊢ ↑(n + 1) * av (f * P (n + 1 - 1)) = ladder (n + 1) 0 * c1 f (n + 1 - 1)
    | succ n => simp [ladder, c1, show 2 * ((n:ℝ) + 1) - 1 = 2 * n + 1 by ring]; /-> ⊢ (↑n + 1) * av (f * P n) = (↑n + 1) / (2 * ↑n + 1) * ((2 * ↑n + 1) * av (f * P n)) -/ field_simp
  --> ⊢ (↑n + 1) * av (f * P (n + 1)) = ladder n 1 * c1 f (n + 1)
  · simp [ladder, c1]; field_simp; /-> ⊢ av (f * P (n + 1)) * (↑n * 2 + 3) = av (f * P (n + 1)) * ((↑n + 1) * 2 + 1) -/ ring

lemma err_mul_poly (p f) {q} (h : q ≤ p) (c) : av (err p f * poly q c) = 0 := by
  rw [av_mul_poly]; /-> ⊢ ∑ n ∈ range q, c n * c1 (err p f) n / (2 * ↑n + 1) = 0 -/ exact sum_eq_zero fun n hn => by simp [c1, err_orth f ((mem_range.1 hn).trans_le h)]

lemma om_err_mul_poly (β p f) {q} (h : q + 1 ≤ p) (c) : av (om β * err p f * poly q c) = 0 := by
  have z {n} (h : n < p) : c1 (err p f) n = 0 := by simp [c1, err_orth f h]
  rw [av_mul_poly]
  --> ⊢ ∑ n ∈ range q, c n * c1 (om β * err p f) n / (2 * ↑n + 1) = 0
  exact sum_eq_zero fun n hn => by rw [mem_range] at hn; rw [c1_om, z (by omega), z (by omega), z (by omega)]; /-> n : ℕ;  hn : n < q  ⊢ c n * (0 - β * (ladder n 0 * 0 + ladder n 1 * 0)) / (2 * ↑n + 1) = 0 -/ simp

lemma om_om_err_mul_poly (β p f) {q} (h : q + 2 ≤ p) (c) : av (om β * (om β * err p f) * poly q c) = 0 := by
  have z {n} (h : n < p) : c1 (err p f) n = 0 := by simp [c1, err_orth f h]
  rw [av_mul_poly]
  --> ⊢ ∑ n ∈ range q, c n * c1 (om β * (om β * err p f)) n / (2 * ↑n + 1) = 0
  exact sum_eq_zero fun n hn => by rw [mem_range] at hn; /-> n : ℕ;  hn : n < q -/ simp (disch := omega) [c1_om, z]

/-- **The projection error** on a mapped interval. -/
theorem mapped_projection_error {β t : ℝ} {f g : C1} (h : MD β f g) {p : ℕ} (hp : 2 ≤ p) (b0 : 0 ≤ β) (b1 : β ≤ 1 / 2) (ht : 0 < t)
    {κ : ℝ} (hκ : κ = 4 / (4 * (p:ℝ) ^ 2 - 1)) :
    ((1 - β) ^ 4 - 21 * (1 + t) * κ * β ^ 2) * av (err p f * err p f) ≤ 9 / 8 * (1 + t) * κ * av (err (p - 1) g * err (p - 1) g) +
      (4 * (1 + 1 / t) + 21 * (1 + t) * κ) * β ^ 2 * (∑ n ∈ range p, en f n - ∑ n ∈ range (p - 2), en f n) := by
  have k0 : 0 < κ := hκ ▸ div_pos four_pos (const_pos (by omega))
  have h1 := projection_error h.wd (p := p) (by omega)
  --> h1 : av (err p (om β * (om β * f)) * err p (om β * (om β * f))) ≤ 4 / (4 * ↑p ^ 2 - 1) * av (err (p - 1) (g - β • (om β * f)) * err (p - 1) (g - β • (om β * f)))
  rw [← hκ] at h1
  --> h1 : av (err p (om β * (om β * f)) * err p (om β * (om β * f))) ≤ κ * av (err (p - 1) (g - β • (om β * f)) * err (p - 1) (g - β • (om β * f)))
  have n2 := norm_err (p - 2) f
  --> n2 : av (err (p - 2) f * err (p - 2) f) = av (f * f) - ∑ n ∈ range (p - 2), en f n
  have n0 := norm_err p f
  --> n0 : av (err p f * err p f) = av (f * f) - ∑ n ∈ range p, en f n
  obtain ⟨e, he⟩ : ∃ e, e = err p f := ⟨_, rfl⟩
  obtain ⟨e2, he2⟩ : ∃ e, e = err (p - 2) f := ⟨_, rfl⟩
  obtain ⟨r, hr⟩ : ∃ r, r = err p (om β * (om β * f)) := ⟨_, rfl⟩
  obtain ⟨s, hs⟩ : ∃ s, s = err (p - 1) (g - β • (om β * f)) := ⟨_, rfl⟩
  obtain ⟨u, hu⟩ : ∃ u, u = err (p - 1) g := ⟨_, rfl⟩
  have o1 : av (e * e2) = av (e * e) := by
    rw [show e * e2 = e * e + (err p f * poly p (c1 f) - err p f * poly (p - 2) (c1 f)) by simp only [he, he2, err]; /-> ⊢ (f - poly p (c1 f)) * (f - poly (p - 2) (c1 f)) = (f - poly p (c1 f)) * (f - poly p (c1 f)) + ((f - poly p (c1 f)) * poly p (c1 f) - (f - poly p (c1 f)) * poly (p - 2) (c1 f)) -/ ring,
      map_add, map_sub, err_mul_poly _ _ le_rfl, err_mul_poly _ _ (by omega)]; /-> ⊢ av (e * e) + (0 - 0) = av (e * e) -/ ring
  have o2 : av (e * r) = av (om β * om β * e * e2) := by
    rw [show e * r = om β * om β * e * e2 + (om β * (om β * err p f) * poly (p - 2) (c1 f) - err p f * poly p (c1 (om β * (om β * f)))) by
      simp only [he, he2, hr, err]; ring, map_add, map_sub, err_mul_poly _ _ le_rfl, om_om_err_mul_poly _ _ _ (by omega)]; /-> ⊢ av (om β * om β * e * e2) + (0 - 0) = av (om β * om β * e * e2) -/ ring
  have o3 : av (s * (u - β • (om β * e2))) = av (s * s) := by
    have : s * (u - β • (om β * e2)) = s * s + (s * poly (p - 1) (c1 (g - β • (om β * f))) - s * poly (p - 1) (c1 g) +
        β • (om β * s * poly (p - 2) (c1 f))) := by ext; simp [hs, he2, hu, err]; ring
    rw [this, hs, map_add, map_add, map_sub, map_smul, err_mul_poly _ _ le_rfl, err_mul_poly _ _ le_rfl, om_err_mul_poly _ _ _ (by omega)]
    --> ⊢ av (err (p - 1) (g - β • (om β * f)) * err (p - 1) (g - β • (om β * f))) + (0 - 0 + β • 0) = av (err (p - 1) (g - β • (om β * f)) * err (p - 1) (g - β • (om β * f)))
    simp
  have h2 := av_mono (f := (2:ℝ) • (s * (u - β • (om β * e2))) - s * s) (g := (9 / 8 : ℝ) • (u * u) + (21 * β ^ 2) • (e2 * e2)) fun x hx => by
    --> x : ℝ;  hx : |x| ≤ 1
    --> ⊢ (2 • (s * (u - β • (om β * e2))) - s * s) x ≤ ((9 / 8) • (u * u) + (21 * β ^ 2) • (e2 * e2)) x
    obtain ⟨x0, x1⟩ := abs_le.1 hx
    --> x0 : -1 ≤ x;  x1 : x ≤ 1
    have : (1 - β * x) ^ 2 ≤ (3 / 2) ^ 2 := pow_le_pow_left₀ (by nlinarith) (by nlinarith) 2
    simp only [ContinuousMap.add_apply, ContinuousMap.sub_apply, ContinuousMap.smul_apply, ContinuousMap.mul_apply, smul_eq_mul, om_apply]
    --> ⊢ 2 * (s x * (u x - β * ((1 - β * x) * e2 x))) - s x * s x ≤ 9 / 8 * (u x * u x) + 21 * β ^ 2 * (e2 x * e2 x)
    linarith only [sq_nonneg (s x - (u x - β * (1 - β * x) * e2 x)), sq_nonneg (u x + 8 * β * (1 - β * x) * e2 x),
      mul_le_mul_of_nonneg_left this (sq_nonneg (β * e2 x)), sq_nonneg (β * e2 x)]
  --> h2 : av (2 • (s * (u - β • (om β * e2))) - s * s) ≤ av ((9 / 8) • (u * u) + (21 * β ^ 2) • (e2 * e2))
  have h3 := av_mono (f := (1 - β) ^ 4 • (e * e) +
      (2 * (1 - β) ^ 2) • (e * r - om β * om β * e * e2 + (1 + β ^ 2) • (e * e2 - e * e)))
      (g := (1 + t) • (r * r) + (4 * (1 + 1 / t) * β ^ 2) • (e2 * e2 - (2:ℝ) • (e * e2) + e * e)) fun x hx => by
    --> x : ℝ;  hx : |x| ≤ 1
    --> ⊢ ((1 - β) ^ 4 • (e * e) + (2 * (1 - β) ^ 2) • (e * r - om β * om β * e * e2 + (1 + β ^ 2) • (e * e2 - e * e))) x ≤ ((1 + t) • (r * r) + (4 * (1 + 1 / t) * β ^ 2) • (e2 * e2 - 2 • (e * e2) + e * e)) x
    obtain ⟨x0, x1⟩ := abs_le.1 hx
    --> x0 : -1 ≤ x;  x1 : x ≤ 1
    have w0 : (1 - β) ^ 2 ≤ (1 - β * x) ^ 2 := pow_le_pow_left₀ (by linarith) (by nlinarith) 2
    have w1 : (1 - β * x) ^ 2 ≤ (1 + β) ^ 2 := pow_le_pow_left₀ (by nlinarith) (by nlinarith) 2
    have w2 : ((1 - β * x) ^ 2 - (1 + β ^ 2)) ^ 2 ≤ (2 * β) ^ 2 := sq_le_sq' (by linarith) (by linarith)
    have y (a b : ℝ) : (a - b) ^ 2 ≤ (1 + t) * a ^ 2 + (1 + 1 / t) * b ^ 2 := by
      rw [← sub_nonneg]; /-> ⊢ 0 ≤ (1 + t) * a ^ 2 + (1 + 1 / t) * b ^ 2 - (a - b) ^ 2 -/ exact le_of_le_of_eq (b := (t * a + b) ^ 2 / t) (by positivity) (by field_simp; /-> ⊢ (t * a + b) ^ 2 = t * a ^ 2 * (1 + t) + b ^ 2 * (t + 1) - t * (a - b) ^ 2 -/ ring)
    simp only [ContinuousMap.add_apply, ContinuousMap.sub_apply, ContinuousMap.smul_apply, ContinuousMap.mul_apply, smul_eq_mul, om_apply]
    --> ⊢ (1 - β) ^ 4 * (e x * e x) + 2 * (1 - β) ^ 2 * (e x * r x - (1 - β * x) * (1 - β * x) * e x * e2 x + (1 + β ^ 2) * (e x * e2 x - e x * e x)) ≤ (1 + t) * (r x * r x) + 4 * (1 + 1 / t) * β ^ 2 * (e2 x * e2 x - 2 * (e x * e2 x) + e x * e x)
    linarith only [y (r x) (((1 - β * x) ^ 2 - (1 + β ^ 2)) * (e2 x - e x)),
      sq_nonneg ((1 - β) ^ 2 * e x - (r x - ((1 - β * x) ^ 2 - (1 + β ^ 2)) * (e2 x - e x))),
      mul_le_mul_of_nonneg_left w0 (sq_nonneg ((1 - β) * e x)),
      mul_le_mul_of_nonneg_left w2 (show 0 ≤ (1 + 1 / t) * (e2 x - e x) ^ 2 by positivity)]
  --> h3 : av ((1 - β) ^ 4 • (e * e) + (2 * (1 - β) ^ 2) • (e * r - om β * om β * e * e2 + (1 + β ^ 2) • (e * e2 - e * e))) ≤ av ((1 + t) • (r * r) + (4 * (1 + 1 / t) * β ^ 2) • (e2 * e2 - 2 • (e * e2) + e * e))
  simp only [map_add, map_sub, map_smul, smul_eq_mul, o1, o2, o3] at h2 h3
  --> h2 : 2 * av (s * s) - av (s * s) ≤ 9 / 8 * av (u * u) + 21 * β ^ 2 * av (e2 * e2)
  --> h3 : (1 - β) ^ 4 * av (e * e) + 2 * (1 - β) ^ 2 * (av (om β * om β * e * e2) - av (om β * om β * e * e2) + (1 + β ^ 2) * (av (e * e) - av (e * e))) ≤ (1 + t) * av (r * r) + 4 * (1 + 1 / t) * β ^ 2 * (av (e2 * e2) - 2 * av (e * e) + av (e * e))
  rw [← hr, ← hs] at h1
  --> h1 : av (r * r) ≤ κ * av (s * s)
  rw [← he, ← hu, show ∑ n ∈ range p, en f n - ∑ n ∈ range (p - 2), en f n = av (e2 * e2) - av (e * e) by rw [he, he2]; /-> ⊢ … = av (err (p - 2) f * err (p - 2) f) - av (err p f * err p f) -/ linarith]
  --> ⊢ … * av (e * e) ≤ 9 / 8 * (1 + t) * κ * av (u * u) + … * (av (e2 * e2) - av (e * e))
  linarith only [h3, mul_le_mul_of_nonneg_left h1 (show 0 ≤ 1 + t by positivity),
    mul_le_mul_of_nonneg_left h2 (show 0 ≤ (1 + t) * κ by positivity)]

/-! Functions of two variables, one direction at a time. -/

def slice (F : C2) (x : ℝ) : C1 := ⟨fun y => F (x, y), by fun_prop⟩
@[simp] lemma slice_apply (F x y) : slice F x y = F (x, y) := rfl

def avy (F : C2) : C1 := ⟨fun x => av (slice F x),
  (intervalIntegral.continuous_parametric_intervalIntegral_of_continuous' (f := fun x y => F (x, y)) F.continuous _ _).div_const _⟩

lemma av_avy (F) : av (avy F) = av2 F := by simp [av_def, avy, av2_iter]; /-> ⊢ (∫ (x : ℝ) (x_1 : ℝ) in -1..1, F (x, x_1)) / 2 / 2 = (∫ (x : ℝ) (x_1 : ℝ) in -1..1, F (x, x_1)) / 4 -/ ring

/-- The coefficient of `P l` in the second variable. -/
def cy (F : C2) (l : ℕ) : C1 := (2 * (l:ℝ) + 1) • avy (F * (P l).comp .snd)
lemma cy_apply (F l x) : cy F l x = c1 (slice F x) l := rfl

lemma av_cy (F l) (q : C1) : av (cy F l * q) = (2 * l + 1) * av2 (F * tens q (P l)) := by
  rw [cy, smul_mul_assoc, map_smul, ← av_avy]
  --> ⊢ (2 * ↑l + 1) • av (avy (F * ContinuousMap.comp (P l) ContinuousMap.snd) * q) = (2 * ↑l + 1) * av (avy (F * (tens q) (P l)))
  congr 2; ext x
  --> x : ℝ  ⊢ (avy (F * ContinuousMap.comp (P l) ContinuousMap.snd) * q) x = (avy (F * (tens q) (P l))) x
  change av _ * q x = av _
  --> ⊢ av (slice (F * ContinuousMap.comp (P l) ContinuousMap.snd) x) * q x = av (slice (F * (tens q) (P l)) x)
  rw [mul_comm, ← smul_eq_mul, ← map_smul]
  --> ⊢ av (q x • slice (F * ContinuousMap.comp (P l) ContinuousMap.snd) x) = av (slice (F * (tens q) (P l)) x)
  congr 1; ext y; simp; /-> y : ℝ  ⊢ q x * (F (x, y) * (P l) y) = F (x, y) * (q x * (P l) y) -/ ring

lemma av_cy_sw (F l) (q : C1) : av (cy (sw F) l * q) = (2 * l + 1) * av2 (F * tens (P l) q) := by
  rw [av_cy, ← av2_sw]; congr 2; ext p; /-> p : ℝ × ℝ  ⊢ (sw (sw F * (tens q) (P l))) p = (F * (tens (P l)) q) p -/ simp [mul_comm]

lemma c1_cy_sw (F n l) : c1 (cy (sw F) n) l = c1 (cy F l) n := by rw [c1, c1, av_cy_sw, av_cy]; /-> ⊢ (2 * ↑l + 1) * ((2 * ↑n + 1) * av2 (F * (tens (P n)) (P l))) = (2 * ↑n + 1) * ((2 * ↑l + 1) * av2 (F * (tens (P n)) (P l))) -/ ring

/-- `G` is the derivative of `F` in the first variable. -/
def DX (β : ℝ) (F G : C2) : Prop :=
  ∀ y x, |x| ≤ 1 → ∃ d, HasDerivAt (fun x => (1 - β * x) * F (x, y)) d x ∧ G (x, y) = (1 - β * x) * d

lemma DX.md {β F G} (h : DX β F G) (y) : MD β (slice (sw F) y) (slice (sw G) y) := .of_deriv (h y)

lemma DX.cy {β F G} (h : DX β F G) (l) : MD β (cy F l) (cy G l) := fun n => by
  --> ⊢ av (FEM.cy G l * P n) + av (FEM.cy F l * (om β * om β * D n - β • (om β * P n))) = (1 - β) ^ 2 / 2 * (FEM.cy F l) 1 - (-1) ^ n * (1 + β) ^ 2 / 2 * (FEM.cy F l) (-1)
  have key (y) := h.md y n
  --> key : ∀ (y : ℝ), av (slice (sw G) y * P n) + av (slice (sw F) y * (om β * om β * D n - β • (om β * P n))) = (1 - β) ^ 2 / 2 * (slice (sw F) y) 1 - (-1) ^ n * (1 + β) ^ 2 / 2 * (slice (sw F) y) (-1)
  generalize om β * om β * D n - β • (om β * P n) = T, (1 - β) ^ 2 / 2 = A, (-1) ^ n * (1 + β) ^ 2 / 2 = B at key
  --> T : C1;  A B : ℝ
  --> key : ∀ (y : ℝ), av (slice (sw G) y * P n) + av (slice (sw F) y * T) = A * (slice (sw F) y) 1 - B * (slice (sw F) y) (-1)
  --> ⊢ av (FEM.cy G l * P n) + av (FEM.cy F l * T) = A * (FEM.cy F l) 1 - B * (FEM.cy F l) (-1)
  have : avy (sw (G * tens (P n) (P l) + F * tens T (P l))) = A • (slice F 1 * P l) - B • (slice F (-1) * P l) := by
    ext y
    --> y : ℝ  ⊢ (avy …) y = (A • (slice F 1 * P l) - B • (slice F (-1) * P l)) y
    trans av (P l y • (slice (sw G) y * P n + slice (sw F) y * T))
    --> ⊢ … = av ((P l) y • (slice (sw G) y * P n + slice (sw F) y * T))
    · exact congrArg av (by ext; simp; /-> ⊢ G (a✝, y) * ((P n) a✝ * (P l) y) + F (a✝, y) * (T a✝ * (P l) y) = (P l) y * (G (a✝, y) * (P n) a✝) + (P l) y * (F (a✝, y) * T a✝) -/ ring)
    --> ⊢ av ((P l) y • (slice (sw G) y * P n + slice (sw F) y * T)) = …
    · rw [map_smul, map_add, key]; simp; /-> ⊢ (P l) y * (A * F (1, y) - B * F (-1, y)) = A * (F (1, y) * (P l) y) - B * (F (-1, y) * (P l) y) -/ ring
  rw [av_cy, av_cy, ← mul_add, ← map_add, ← av2_sw, ← av_avy, this]
  --> ⊢ (2 * ↑l + 1) * av (A • (slice F 1 * P l) - B • (slice F (-1) * P l)) = …
  simp only [cy_apply, c1, map_smul, map_sub, smul_eq_mul]; /-> ⊢ (2 * ↑l + 1) * (A * av (slice F 1 * P l) - B * av (slice F (-1) * P l)) = A * ((2 * ↑l + 1) * av (slice F 1 * P l)) - B * ((2 * ↑l + 1) * av (slice F (-1) * P l)) -/ ring

end FEM
end
/-! # The guaranteed lower bound: the discrete energy of an interval, and of a square -/
noncomputable section
namespace FEM
open Finset Numerics

structure MeshFacts : Prop where
  nodes : ∀ m < 2, 0 < cells m ∧ node m 0 = 0 ∧ ∀ i < cells m, node m i < node m (i + 1) ∧ 3 ≤ deg m i ∧ deg m i ≤ maxP
  grams : ∀ m < 2, ∀ i < cells m, (psd (deg m i) fun n k => legNorm n k - gram m i n k) ∧
    psd (deg m i) fun n k => gram m i n k - (1 - 2 * tiny) * legNorm n k
  bends : ∀ m < 2, ∀ i < cells m, 0 ≤ bend m i ∧ bend m i ≤ ratio m i ∧ ratio m i ≤ 1 / 2 ∧
    (rad m i - bend m i * mid m i) ^ 2 + (soft * bend m i) ^ 2 ≤ ratio m i ^ 2 * (mid m i ^ 2 + soft ^ 2)
  pens : ∀ m < 2, ∀ i < cells m, ∀ n < deg m i + 1, 0 < young m i n ∧ 0 ≤ pen m i n ∧
    ∑ k ∈ range (deg m i + 1), pairErr m i n k * (young m i n / young m i k) ≤ pen m i n
  thetas : 0 ≤ baseline ∧ ∀ m < 2, ∀ i < cells m, 0 < youngSplit m i ∧ 0 < coercive m i ∧ 0 ≤ hold m i ∧ 0 ≤ theta m i ∧
    pen m i (deg m i) + hold m i - least m ≤ theta m i
  paid : ∀ f < 3, ∀ i < cells (f / 2), spent (f / 2) i ≤ stiff f i
  modals : ∀ f < 3, ∀ i < cells (f / 2), psd (dofs (f / 2) i) fun c d => modal f i c d

lemma charge_eq : Z = charge := by norm_num [Z, charge]
lemma soft_eq : softening = soft := by norm_num [softening, soft]
lemma soft_pos : 0 < soft := by norm_num [soft]
lemma charge_pos : 0 < charge := by norm_num [charge]

lemma sc_eq (x : ℝ) : softCoulomb x = 1 / √(x ^ 2 + soft ^ 2) := by rw [softCoulomb, soft_eq]
lemma sc_neg (x : ℝ) : softCoulomb (-x) = softCoulomb x := by simp [softCoulomb]
lemma sc_pos (x : ℝ) : 0 < softCoulomb x := by have := soft_pos; rw [sc_eq]; /-> this : 0 < soft  ⊢ 0 < 1 / √(x ^ 2 + soft ^ 2) -/ positivity

@[fun_prop] lemma sc_continuous : Continuous softCoulomb := by
  have := soft_pos
  --> this : 0 < soft
  rw [funext sc_eq]
  --> ⊢ Continuous fun x => 1 / √(x ^ 2 + soft ^ 2)
  exact continuous_const.div (by fun_prop) fun x => by positivity

/-- The potential in terms of the two gaps between the three particles. -/
def Vgap (z : ℕ → ℝ) (p : ℝ × ℝ) : ℝ :=
  z 0 * softCoulomb p.1 + z 1 * softCoulomb p.2 + z 2 * softCoulomb (p.1 + p.2)

/-- The density of `H - E` in a sector with shear `k`. -/
def dens (k : ℕ) (z : ℕ → ℝ) (E : ℝ) (f : ℝ × ℝ → ℝ) (p : ℝ × ℝ) : ℝ :=
  (fderiv ℝ f p (1, 0) ^ 2 + (fderiv ℝ f p (0, 1) - k * fderiv ℝ f p (1, 0)) ^ 2) / 2 + (Vgap z p - E) * f p ^ 2

lemma dens_continuous (k z E) {f : ℝ × ℝ → ℝ} (hf : ContDiff ℝ 1 f) : Continuous (dens k z E f) := by
  have := hf.continuous
  --> this : Continuous f
  have := hf.continuous_fderiv one_ne_zero
  --> this : Continuous (fderiv ℝ f)
  unfold dens Vgap; /-> ⊢ Continuous fun p => ((fderiv ℝ f p) (1, 0) ^ 2 + ((fderiv ℝ f p) (0, 1) - ↑k * (fderiv ℝ f p) (1, 0)) ^ 2) / 2 + (z 0 * softCoulomb p.1 + z 1 * softCoulomb p.2 + z 2 * softCoulomb (p.1 + p.2) - E) * f p ^ 2 -/ fun_prop

lemma dens_swap (E) (f : ℝ × ℝ → ℝ) (p : ℝ × ℝ) :
    dens 0 (pairCharge 0) E (fun q => f q.swap) p = dens 0 (pairCharge 0) E f p.swap := by
  have (v : ℝ × ℝ) : fderiv ℝ (fun q : ℝ × ℝ => f q.swap) p v = fderiv ℝ f p.swap v.swap :=
    congrArg (· v) ((ContinuousLinearEquiv.prodComm ℝ ℝ ℝ).comp_right_fderiv (f := f) (x := p))
  simp [dens, this, Vgap, pairCharge, add_comm]

lemma coulomb_eq (x) : coulomb x = softCoulomb x := (sc_eq x).symm

lemma sc_anti {a b : ℝ} (ha : 0 ≤ a) (h : a ≤ b) : softCoulomb b ≤ softCoulomb a := by
  have := soft_pos
  --> this : 0 < soft
  rw [sc_eq, sc_eq]; /-> ⊢ 1 / √(b ^ 2 + soft ^ 2) ≤ 1 / √(a ^ 2 + soft ^ 2) -/ gcongr

lemma root_ge {μ x : ℝ} (hμ : |μ| ≤ 1) (hx : |x| ≤ 1 / 2) : 1 / 2 ≤ √(1 - 2 * μ * x + x ^ 2) := by
  have : μ * x ≤ |x| := (le_abs_self _).trans (by rw [abs_mul]; /-> ⊢ |μ| * |x| ≤ |x| -/ exact mul_le_of_le_one_left (abs_nonneg _) hμ)
  exact Real.le_sqrt_of_sq_le (by nlinarith [sq_abs x])

/-- The generating function of the Legendre polynomials, with its remainder. -/
lemma generating {μ q z : ℝ} {N : ℕ} (hN : 0 < N) (hμ : |μ| ≤ 1) (hq : q ≤ 1 / 2) (hz : |z| ≤ q) :
    |(∑ k ∈ range N, P k μ * z ^ k) * √(1 - 2 * μ * z + z ^ 2) - 1| ≤ 3 * N * q ^ N := by
  have q0 := (abs_nonneg z).trans hz
  --> q0 : 0 ≤ q
  have ode (x : ℝ) (N : ℕ) : (1 - 2 * μ * x + x ^ 2) * (∑ k ∈ range N, P k μ * (k * x ^ (k - 1))) +
      (x - μ) * ∑ k ∈ range N, P k μ * x ^ k = N * x ^ (N - 1) * (P (N - 1) μ * x - P N μ) := by
    induction N with
    --> hN : 0 < N
    --> ⊢ (1 - 2 * μ * x + x ^ 2) * ∑ k ∈ range 0, (P k) μ * (↑k * x ^ (k - 1)) + (x - μ) * ∑ k ∈ range 0, (P k) μ * x ^ k = ↑0 * x ^ (0 - 1) * ((P (0 - 1)) μ * x - (P 0) μ)
    | zero => simp
    | succ N ih =>
      --> ih : (1 - 2 * μ * x + x ^ 2) * ∑ k ∈ range N, (P k) μ * (↑k * x ^ (k - 1)) + (x - μ) * ∑ k ∈ range N, (P k) μ * x ^ k = ↑N * x ^ (N - 1) * ((P (N - 1)) μ * x - (P N) μ)
      --> ⊢ (1 - 2 * μ * x + x ^ 2) * ∑ k ∈ range (N + 1), (P k) μ * (↑k * x ^ (k - 1)) + (x - μ) * ∑ k ∈ range (N + 1), (P k) μ * x ^ k = ↑(N + 1) * x ^ (N + 1 - 1) * ((P (N + 1 - 1)) μ * x - (P (N + 1)) μ)
      have : N * x ^ (N - 1) * x = N * x ^ N := by cases N <;> simp [pow_succ, mul_assoc]
      simp only [sum_range_succ, Nat.add_sub_cancel]; push_cast
      --> ⊢ (1 - 2 * μ * x + x ^ 2) * (∑ k ∈ range N, (P k) μ * (↑k * x ^ (k - 1)) + (P N) μ * (↑N * x ^ (N - 1))) + (x - μ) * (∑ k ∈ range N, (P k) μ * x ^ k + (P N) μ * x ^ N) = (↑N + 1) * x ^ N * ((P N) μ * x - (P (N + 1)) μ)
      linear_combination ih - x ^ N * x_mul_P N μ + (P N μ * (x - 2 * μ) + P (N - 1) μ) * this
  have root {x} (hx : |x| ≤ q) : 1 / 2 ≤ √(1 - 2 * μ * x + x ^ 2) := root_ge hμ (hx.trans hq)
  have := (convex_Icc (-q) q).norm_image_sub_le_of_norm_hasDerivWithin_le (x := 0) (y := z)
    (f := fun x => (∑ k ∈ range N, P k μ * x ^ k) * √(1 - 2 * μ * x + x ^ 2))
    (f' := fun x => N * x ^ (N - 1) * (P (N - 1) μ * x - P N μ) / √(1 - 2 * μ * x + x ^ 2)) (C := N * q ^ (N - 1) * (1 * (1 / 2) + 1) / (1 / 2))
    (fun x hx => by
      --> x : ℝ;  hx : x ∈ Set.Icc (-q) q
      --> ⊢ HasDerivWithinAt (fun x => (∑ k ∈ range N, (P k) μ * x ^ k) * √(1 - 2 * μ * x + x ^ 2)) (↑N * x ^ (N - 1) * ((P (N - 1)) μ * x - (P N) μ) / √(1 - 2 * μ * x + x ^ 2)) (Set.Icc (-q) q) x
      have s0 := one_half_pos.trans_le (root (abs_le.2 hx))
      --> s0 : 0 < √(1 - 2 * μ * x + x ^ 2)
      refine (((HasDerivAt.fun_sum fun k _ => (hasDerivAt_pow k x).const_mul (P k μ)).fun_mul
        (((((hasDerivAt_id' x).const_mul (2 * μ)).const_sub 1).fun_add (hasDerivAt_pow 2 x)).sqrt (Real.sqrt_pos.1 s0).ne')).congr_deriv ?_).hasDerivWithinAt
      --> ⊢ (∑ i ∈ range N, (P i) μ * (↑i * x ^ (i - 1))) * √(1 - 2 * μ * x + x ^ 2) + (∑ i ∈ range N, (P i) μ * x ^ i) * ((-(2 * μ * 1) + ↑2 * x ^ (2 - 1)) / (2 * √(1 - 2 * μ * x + x ^ 2))) = … / √(1 - 2 * μ * x + x ^ 2)
      have h := Real.sq_sqrt (Real.sqrt_pos.1 s0).le
      --> h : √(1 - 2 * μ * x + x ^ 2) ^ 2 = 1 - 2 * μ * x + x ^ 2
      rw [← ode]
      --> ⊢ … = ((1 - 2 * μ * x + x ^ 2) * ∑ k ∈ range N, (P k) μ * (↑k * x ^ (k - 1)) + (x - μ) * ∑ k ∈ range N, (P k) μ * x ^ k) / √(1 - 2 * μ * x + x ^ 2)
      generalize √(1 - 2 * μ * x + x ^ 2) = s, ∑ k ∈ range N, P k μ * (k * x ^ (k - 1)) = A at *
      --> s A : ℝ;  s0 : 0 < s;  h : s ^ 2 = 1 - 2 * μ * x + x ^ 2
      --> ⊢ A * s + (∑ i ∈ range N, (P i) μ * x ^ i) * ((-(2 * μ * 1) + ↑2 * x ^ (2 - 1)) / (2 * s)) = ((1 - 2 * μ * x + x ^ 2) * A + …) / s
      rw [← h]; norm_num; field_simp; /-> ⊢ A * s ^ 2 + (∑ x_1 ∈ range N, (P x_1) μ * x ^ x_1) * (-μ + x) = A * s ^ 2 + (∑ x_1 ∈ range N, (P x_1) μ * x ^ x_1) * (x - μ) -/ ring)
    (fun x hx => by
      --> x : ℝ;  hx : x ∈ Set.Icc (-q) q
      --> ⊢ ‖↑N * x ^ (N - 1) * ((P (N - 1)) μ * x - (P N) μ) / √(1 - 2 * μ * x + x ^ 2)‖ ≤ ↑N * q ^ (N - 1) * (1 * (1 / 2) + 1) / (1 / 2)
      have hx := abs_le.2 hx
      --> hx : |x| ≤ q
      rw [Real.norm_eq_abs, abs_div, abs_mul, abs_mul, abs_pow, Nat.abs_cast, abs_of_nonneg (Real.sqrt_nonneg _)]
      --> ⊢ ↑N * |x| ^ (N - 1) * |(P (N - 1)) μ * x - (P N) μ| / √(1 - 2 * μ * x + x ^ 2) ≤ …
      refine div_le_div₀ (by positivity) (mul_le_mul (by gcongr) ((abs_sub _ _).trans ?_) (abs_nonneg _) (by positivity)) one_half_pos (root hx)
      --> ⊢ |(P (N - 1)) μ * x| + |(P N) μ| ≤ 1 * (1 / 2) + 1
      rw [abs_mul]; gcongr; /-> ⊢ |(P (N - 1)) μ| ≤ 1 -/ exacts [abs_P_le _ hμ, hx.trans hq, abs_P_le _ hμ])
    (by simpa using q0) (abs_le.1 hz)
  --> this : ‖(∑ k ∈ range N, (P k) μ * z ^ k) * √(1 - 2 * μ * z + z ^ 2) - (∑ k ∈ range N, (P k) μ * 0 ^ k) * √(1 - 2 * μ * 0 + 0 ^ 2)‖ ≤ ↑N * q ^ (N - 1) * (1 * (1 / 2) + 1) / (1 / 2) * ‖z - 0‖
  rw [sum_eq_single_of_mem (f := fun k => P k μ * 0 ^ k) 0 (mem_range.2 hN) fun k _ hk => by simp [hk], sub_zero] at this
  --> this : ‖… - (P 0) μ * 0 ^ 0 * √(1 - 2 * μ * 0 + 0 ^ 2)‖ ≤ … * ‖z‖
  refine le_of_eq_of_le (by simp) (this.trans ((mul_le_mul_of_nonneg_left hz (by positivity)).trans_eq ?_))
  --> ⊢ ↑N * q ^ (N - 1) * (1 * (1 / 2) + 1) / (1 / 2) * q = 3 * ↑N * q ^ N
  rw [← pow_sub_one_mul hN.ne' q]; /-> ⊢ ↑N * q ^ (N - 1) * (1 * (1 / 2) + 1) / (1 / 2) * q = 3 * ↑N * (q ^ (N - 1) * q) -/ ring

/-- A Legendre series for one Coulomb term, with bounds that hold for every centre `c` beyond `b`. -/
lemma coulomb_series {b c r β q : ℝ} (hb : 0 ≤ b) (hc : b ≤ c) (hr : 0 < r)
    (h : 0 ≤ β ∧ β ≤ q ∧ q ≤ 1 / 2 ∧ (r - β * b) ^ 2 + (soft * β) ^ 2 ≤ q ^ 2 * (b ^ 2 + soft ^ 2)) : ∃ A : ℕ → ℝ,
    (∀ n, |A n| ≤ coulomb b * ∑ k ∈ range (terms - 1), q ^ k * |powLeg k n - β * powLeg (k + 1) n|) ∧ ∀ x, |x| ≤ 1 →
      |softCoulomb (c + r * (x / (1 - β * x))) - poly terms A x| ≤ coulomb b * (9 * (terms - 1 : ℕ) * q ^ (terms - 1)) := by
  obtain ⟨b0, b1, q1, q2⟩ := h
  --> b0 : 0 ≤ β;  b1 : β ≤ q;  q1 : q ≤ 1 / 2
  --> q2 : (r - β * b) ^ 2 + (soft * β) ^ 2 ≤ q ^ 2 * (b ^ 2 + soft ^ 2)
  have q0 := b0.trans b1
  --> q0 : 0 ≤ q
  have ha := soft_pos
  --> ha : 0 < soft
  have v0 := sc_pos c
  --> v0 : 0 < softCoulomb c
  have v1 := sc_anti hb hc
  --> v1 : softCoulomb c ≤ softCoulomb b
  have v2 : softCoulomb c ^ 2 * (c ^ 2 + soft ^ 2) = 1 := by
    rw [sc_eq, div_pow, Real.sq_sqrt (by positivity)]; /-> ⊢ 1 ^ 2 / (c ^ 2 + soft ^ 2) * (c ^ 2 + soft ^ 2) = 1 -/ field_simp
  rw [coulomb_eq]
  --> ⊢ ∃ A, (∀ (n : ℕ), |A n| ≤ softCoulomb b * …) ∧ ∀ (x : ℝ), |x| ≤ 1 → … ≤ softCoulomb b * …
  generalize softCoulomb c = v, softCoulomb b = u at *
  --> v u : ℝ;  v0 : 0 < v;  v1 : v ≤ u;  v2 : v ^ 2 * (c ^ 2 + soft ^ 2) = 1
  --> ⊢ ∃ A, (∀ (n : ℕ), |A n| ≤ u * …) ∧ ∀ (x : ℝ), |x| ≤ 1 → … ≤ u * …
  have u0 := v0.trans_le v1
  --> u0 : 0 < u
  obtain ⟨w, μ, w0, hμ, w1, w2⟩ : ∃ w μ : ℝ, 0 ≤ w ∧ |μ| ≤ 1 ∧ w * μ = β - r * c * v ^ 2 ∧ w ^ 2 = v ^ 2 * ((r - β * c) ^ 2 + (soft * β) ^ 2) := by
    let z : ℂ := ⟨β - r * c * v ^ 2, r * soft * v ^ 2⟩
    refine ⟨‖z‖, Real.cos z.arg, norm_nonneg _, Real.abs_cos_le_one _, Complex.norm_mul_cos_arg z, ?_⟩
    --> ⊢ ‖z‖ ^ 2 = v ^ 2 * ((r - β * c) ^ 2 + (soft * β) ^ 2)
    rw [Complex.sq_norm, Complex.normSq_mk]; /-> ⊢ (β - r * c * v ^ 2) * (β - r * c * v ^ 2) + r * soft * v ^ 2 * (r * soft * v ^ 2) = … -/ linear_combination (r ^ 2 * v ^ 2 - β ^ 2) * v2
  have wq : w ≤ q := by
    have : (r - β * c) ^ 2 + (soft * β) ^ 2 ≤ q ^ 2 * (c ^ 2 + soft ^ 2) := by
      linarith [mul_nonneg (sub_nonneg.2 (pow_le_pow_left₀ b0 b1 2)) (sub_nonneg.2 (pow_le_pow_left₀ hb hc 2)),
        mul_nonneg (mul_nonneg hr.le b0) (sub_nonneg.2 hc)]
    refine abs_le_of_sq_le_sq' (w2.trans_le ((mul_le_mul_of_nonneg_left this (sq_nonneg v)).trans_eq ?_)) q0 |>.2
    --> ⊢ v ^ 2 * (q ^ 2 * (c ^ 2 + soft ^ 2)) = q ^ 2
    linear_combination q ^ 2 * v2
  have hN : 0 < terms - 1 := Nat.succ_pos _
  refine ⟨fun n => ∑ k ∈ range (terms - 1), v * (P k μ * w ^ k) * (powLeg k n - β * powLeg (k + 1) n), fun n => ?_, fun x hx => ?_⟩
  --> n : ℕ
  --> ⊢ |(fun n => ∑ k ∈ range (terms - 1), v * ((P k) μ * w ^ k) * (powLeg k n - β * powLeg (k + 1) n)) n| ≤ …
  · rw [mul_sum]
    --> ⊢ … ≤ ∑ i ∈ range (terms - 1), u * (q ^ i * |powLeg i n - β * powLeg (i + 1) n|)
    refine (abs_sum_le_sum_abs ..).trans (sum_le_sum fun k _ => ?_)
    --> k : ℕ;  x✝ : k ∈ range (terms - 1)  ⊢ |…| ≤ u * (q ^ k * |powLeg k n - β * powLeg (k + 1) n|)
    rw [abs_mul, abs_mul, abs_mul, abs_pow, abs_of_pos v0, abs_of_nonneg w0, ← mul_assoc u, ← one_mul (q ^ k)]
    --> ⊢ v * (|(P k) μ| * w ^ k) * |powLeg k n - β * powLeg (k + 1) n| ≤ u * (1 * q ^ k) * |powLeg k n - β * powLeg (k + 1) n|
    gcongr; /-> ⊢ |(P k) μ| ≤ 1 -/ exact abs_P_le k hμ
  --> x : ℝ;  hx : |x| ≤ 1
  --> ⊢ |… - (poly terms fun n => ∑ k ∈ range (terms - 1), v * ((P k) μ * w ^ k) * (powLeg k n - β * powLeg (k + 1) n)) x| ≤ …
  have e : poly terms (fun n => ∑ k ∈ range (terms - 1), v * (P k μ * w ^ k) * (powLeg k n - β * powLeg (k + 1) n)) x =
      v * (1 - β * x) * ∑ k ∈ range (terms - 1), P k μ * (w * x) ^ k := by
    simp only [poly_apply, sum_mul]
    --> ⊢ ∑ x_1 ∈ range terms, ∑ i ∈ range (terms - 1), v * ((P i) μ * w ^ i) * (powLeg i x_1 - β * powLeg (i + 1) x_1) * (P x_1) x = …
    rw [sum_comm, mul_sum]
    --> ⊢ ∑ y ∈ range (terms - 1), ∑ x_1 ∈ range terms, v * ((P y) μ * w ^ y) * (powLeg y x_1 - β * powLeg (y + 1) x_1) * (P x_1) x = ∑ i ∈ range (terms - 1), v * (1 - β * x) * ((P i) μ * (w * x) ^ i)
    refine sum_congr rfl fun k hk => Eq.trans (b := v * (P k μ * w ^ k) * (x ^ k - β * x ^ (k + 1))) ?_ (by ring)
    --> k : ℕ;  hk : k ∈ range (terms - 1)
    --> ⊢ ∑ x_1 ∈ range terms, v * ((P k) μ * w ^ k) * (powLeg k x_1 - β * powLeg (k + 1) x_1) * (P x_1) x = v * ((P k) μ * w ^ k) * (x ^ k - β * x ^ (k + 1))
    rw [mem_range] at hk
    --> hk : k < terms - 1
    rw [pow_eq_sum (a := k) (N := terms) (by omega) x, pow_eq_sum (a := k + 1) (N := terms) (by omega) x, mul_sum, ← sum_sub_distrib, mul_sum]
    --> ⊢ … = ∑ i ∈ range terms, v * ((P k) μ * w ^ k) * (powLeg k i * (P i) x - β * (powLeg (k + 1) i * (P i) x))
    exact sum_congr rfl fun _ _ => by ring
  obtain ⟨x0, x1⟩ := abs_le.1 hx
  --> x0 : -1 ≤ x;  x1 : x ≤ 1
  have o0 : 0 < 1 - β * x := by nlinarith only [x1, b0, b1, q1]
  have o1 : 1 - β * x ≤ 3 / 2 := by nlinarith only [x0, b0, b1, q1]
  have hz : |w * x| ≤ q := by rw [abs_mul, abs_of_nonneg w0]; /-> ⊢ w * |x| ≤ q -/ exact (mul_le_of_le_one_right w0 hx).trans wq
  have s0 := root_ge hμ (hz.trans q1)
  --> s0 : 1 / 2 ≤ √(1 - 2 * μ * (w * x) + (w * x) ^ 2)
  have gen := generating hN hμ q1 hz
  --> gen : |(∑ k ∈ range (terms - 1), (P k) μ * (w * x) ^ k) * √(1 - 2 * μ * (w * x) + (w * x) ^ 2) - 1| ≤ 3 * ↑(terms - 1) * q ^ (terms - 1)
  have s1 : √((c + r * (x / (1 - β * x))) ^ 2 + soft ^ 2) = √(1 - 2 * μ * (w * x) + (w * x) ^ 2) / (v * (1 - β * x)) := by
    rw [← Real.sqrt_sq (mul_pos v0 o0).le, ← Real.sqrt_div' _ (sq_nonneg _),
      show 1 - 2 * μ * (w * x) + (w * x) ^ 2 = v ^ 2 * ((c * (1 - β * x) + r * x) ^ 2 + soft ^ 2 * (1 - β * x) ^ 2) by
        linear_combination -2 * x * w1 + x ^ 2 * w2 - (1 - 2 * β * x) * v2]
    --> ⊢ … = √(v ^ 2 * ((c * (1 - β * x) + r * x) ^ 2 + soft ^ 2 * (1 - β * x) ^ 2) / (v * (1 - β * x)) ^ 2)
    generalize 1 - β * x = o at o0
    --> o : ℝ;  o0 : 0 < o
    --> ⊢ √((c + r * (x / o)) ^ 2 + soft ^ 2) = √(v ^ 2 * ((c * o + r * x) ^ 2 + soft ^ 2 * o ^ 2) / (v * o) ^ 2)
    congr 1; /-> ⊢ (c + r * (x / o)) ^ 2 + soft ^ 2 = v ^ 2 * ((c * o + r * x) ^ 2 + soft ^ 2 * o ^ 2) / (v * o) ^ 2 -/ field_simp
  rw [e, abs_sub_comm, sc_eq, s1]
  --> ⊢ |v * (1 - β * x) * ∑ k ∈ range (terms - 1), (P k) μ * (w * x) ^ k - 1 / (√(1 - 2 * μ * (w * x) + (w * x) ^ 2) / (v * (1 - β * x)))| ≤ …
  generalize √(1 - 2 * μ * (w * x) + (w * x) ^ 2) = s, ∑ k ∈ range (terms - 1), P k μ * (w * x) ^ k = S, 1 - β * x = o at s0 gen o0 o1
  --> s S o : ℝ;  s0 : 1 / 2 ≤ s;  gen : |S * s - 1| ≤ 3 * ↑(terms - 1) * q ^ (terms - 1);  o0 : 0 < o
  --> o1 : o ≤ 3 / 2  ⊢ |v * o * S - 1 / (s / (v * o))| ≤ u * (9 * ↑(terms - 1) * q ^ (terms - 1))
  have s2 := one_half_pos.trans_le s0
  --> s2 : 0 < s
  rw [show v * o * S - 1 / (s / (v * o)) = v * o / s * (S * s - 1) by field_simp, abs_mul, abs_of_pos (by positivity)]
  --> ⊢ v * o / s * |S * s - 1| ≤ u * (9 * ↑(terms - 1) * q ^ (terms - 1))
  exact le_of_le_of_eq (b := u * (3 / 2) / (1 / 2) * (3 * (terms - 1 : ℕ) * q ^ (terms - 1))) (by gcongr) (by ring)

/-- `W` has a Legendre series within the bounds for interval `i` of mesh `m`. -/
def Approx (m i : ℕ) (W : C1) : Prop :=
  ∃ A : ℕ → ℝ, (∀ n, |A n| ≤ amp m i n) ∧ ∀ x, |x| ≤ 1 → |W x - poly terms A x| ≤ remainder m i

/-- A smooth function that is `1 / y` from `1 / 4` on. -/
def rinv (y : ℝ) : ℝ := y / (y ^ 2 + expNegInvGlue (1 / 4 - y))

@[fun_prop] lemma rinv_smooth : ContDiff ℝ 1 rinv := by
  refine contDiff_id.div ((contDiff_id.pow 2).add ((expNegInvGlue.contDiff (n := 1)).comp (contDiff_const.sub contDiff_id))) fun y => ?_
  --> y : ℝ  ⊢ y ^ 2 + expNegInvGlue (1 / 4 - y) ≠ 0
  rcases le_or_gt y 0 with h | h
  --> h : y ≤ 0
  · have := expNegInvGlue.pos_of_pos (x := 1 / 4 - y) (by linarith); /-> this : 0 < expNegInvGlue (1 / 4 - y) -/ positivity
  --> h : 0 < y
  · have := expNegInvGlue.nonneg (1 / 4 - y); /-> this : 0 ≤ expNegInvGlue (1 / 4 - y) -/ positivity

@[fun_prop] lemma rinv_continuous : Continuous rinv := rinv_smooth.continuous

lemma rinv_eq {y : ℝ} (h : 1 / 4 < y) : rinv y = y⁻¹ := by
  rw [rinv, expNegInvGlue.zero_of_nonpos (by linarith), add_zero, sq, div_self_mul_self']

/-- The map from the reference interval to interval `i` of mesh `m`. -/
def chart (m i : ℕ) (x : ℝ) : ℝ := mid m i + rad m i * (x * rinv (1 - bend m i * x))

@[fun_prop] lemma chart_continuous (m i) : Continuous (chart m i) := by unfold chart; /-> ⊢ Continuous fun x => mid m i + rad m i * (x * rinv (1 - bend m i * x)) -/ fun_prop

def gx (m i a : ℕ) : ℝ := Real.cos (angle m i a)

/-- The quadrature rule. -/
def Qc (m i : ℕ) : C1 →ₗ[ℝ] ℝ where
  toFun f := ∑ a ∈ range (deg m i), gw m i a * f (gx m i a)
  map_add' f g := by simp [mul_add, sum_add_distrib]
  map_smul' c f := by simp [mul_sum, mul_left_comm]

lemma Qc_def (m i f) : Qc m i f = ∑ a ∈ range (deg m i), gw m i a * f (gx m i a) := rfl
lemma gw_nonneg (m i a) : 0 ≤ gw m i a := abs_nonneg _

lemma Qc_mono (m i) {f g : C1} (h : ∀ x, |x| ≤ 1 → f x ≤ g x) : Qc m i f ≤ Qc m i g := by
  rw [Qc_def, Qc_def]
  --> ⊢ ∑ a ∈ range (deg m i), gw m i a * f (gx m i a) ≤ ∑ a ∈ range (deg m i), gw m i a * g (gx m i a)
  exact sum_le_sum fun a _ => mul_le_mul_of_nonneg_left (h (gx m i a) (Real.abs_cos_le_one _)) (gw_nonneg m i a)

lemma lv_eq {m i a n} (ha : a < deg m i) (hn : n < 2 * deg m i) : lv m i a n = P n (gx m i a) := by
  rw [lv, if_pos ⟨ha, hn⟩, gx, ← P_cos _ n n.lt_succ_self]
  --> ⊢ ∑ k ∈ range (n + 1), cosCoef n k * cosine m i a (n - 2 * k + (2 * k - n)) = ∑ k ∈ range n.succ, cosCoef n k * Real.cos ((↑n - 2 * ↑k) * angle m i a)
  refine sum_congr rfl fun k _ => congrArg _ ?_
  --> k : ℕ;  x✝ : k ∈ range n.succ
  --> ⊢ cosine m i a (n - 2 * k + (2 * k - n)) = Real.cos ((↑n - 2 * ↑k) * angle m i a)
  rw [cosine]
  --> ⊢ Real.cos (↑(n - 2 * k + (2 * k - n)) * angle m i a) = Real.cos ((↑n - 2 * ↑k) * angle m i a)
  rcases le_total (2 * k) n with h | h
  --> h : 2 * k ≤ n
  · simp [h]
  --> h : n ≤ 2 * k
  · rw [← Real.cos_neg, ← neg_mul]; /-> ⊢ Real.cos (-↑(n - 2 * k + (2 * k - n)) * angle m i a) = Real.cos ((↑n - 2 * ↑k) * angle m i a) -/ simp [h]

/-- The value of the projection at a Gauss point. -/
def pv (m i : ℕ) (f : C1) (a : ℕ) : ℝ := poly (deg m i) (c1 f) (gx m i a)

lemma form_gram (N p : ℕ) (w z : ℕ → ℝ) (u : ℕ → ℕ → ℝ) :
    ∑ c ∈ range N, ∑ d ∈ range N, z c * (∑ a ∈ range p, w a * u a c * u a d) * z d =
      ∑ a ∈ range p, w a * (∑ c ∈ range N, u a c * z c) ^ 2 := by
  simp only [sq, sum_mul_sum]
  --> ⊢ … = ∑ x ∈ range p, w x * ∑ i ∈ range N, ∑ j ∈ range N, u x i * z i * (u x j * z j)
  simp only [mul_sum, sum_mul, sum_comm (s := range N) (t := range p)]
  --> ⊢ ∑ y ∈ range p, ∑ x ∈ range N, ∑ x_1 ∈ range N, z x * (w y * u y x * u y x_1) * z x_1 = ∑ x ∈ range p, ∑ x_1 ∈ range N, ∑ i ∈ range N, w x * (u x x_1 * z x_1 * (u x i * z i))
  exact sum_congr rfl fun _ _ => sum_congr rfl fun _ _ => sum_congr rfl fun _ _ => by ring

lemma young_le {L : C1 →ₗ[ℝ] ℝ} (mono : ∀ {f g : C1}, (∀ x, |x| ≤ 1 → f x ≤ g x) → L f ≤ L g) {W : C1} {C s t : ℝ}
    (hW : ∀ x, |x| ≤ 1 → |W x| ≤ C) (hs : 0 < s) (ht : 0 < t) (f g : C1) :
    |L (W * f * g)| ≤ C * ((s / t * L (f * f) + t / s * L (g * g)) / 2) := by
  have (x) (hx : |x| ≤ 1) : |(W * f * g) x| ≤ ((C / 2) • ((s / t) • (f * f) + (t / s) • (g * g))) x := by
    have : |f x| * |g x| ≤ (s / t * (f x * f x) + t / s * (g x * g x)) / 2 := by
      rw [← abs_mul_abs_self (f x), ← abs_mul_abs_self (g x), ← sub_nonneg]
      --> ⊢ 0 ≤ (s / t * (|f x| * |f x|) + t / s * (|g x| * |g x|)) / 2 - |f x| * |g x|
      exact le_of_le_of_eq (b := (s * |f x| - t * |g x|) ^ 2 / (2 * s * t)) (by positivity) (by field_simp; /-> ⊢ (s * |f x| - t * |g x|) ^ 2 = s ^ 2 * |f x| ^ 2 + t ^ 2 * |g x| ^ 2 - s * |f x| * t * |g x| * 2 -/ ring)
    simp only [ContinuousMap.mul_apply, abs_mul, mul_assoc]
    --> ⊢ |W x| * (|f x| * |g x|) ≤ ((C / 2) • ((s / t) • (f * f) + (t / s) • (g * g))) x
    exact (mul_le_mul (hW x hx) this (by positivity) ((abs_nonneg _).trans (hW x hx))).trans_eq (by simp; /-> ⊢ C * ((s / t * (f x * f x) + t / s * (g x * g x)) / 2) = C / 2 * (s / t * (f x * f x)) + C / 2 * (t / s * (g x * g x)) -/ ring)
  have h1 := mono fun x hx => (le_abs_self _).trans (this x hx)
  --> h1 : L (W * f * g) ≤ L ((C / 2) • ((s / t) • (f * f) + (t / s) • (g * g)))
  have h2 := mono (f := -(W * f * g)) fun x hx => (neg_le_abs _).trans (this x hx)
  --> h2 : L (-(W * f * g)) ≤ L ((C / 2) • ((s / t) • (f * f) + (t / s) • (g * g)))
  simp only [map_smul, map_add, map_neg, smul_eq_mul] at h1 h2
  --> h1 : L (W * f * g) ≤ C / 2 * (s / t * L (f * f) + t / s * L (g * g))
  --> h2 : -L (W * f * g) ≤ C / 2 * (s / t * L (f * f) + t / s * L (g * g))
  rw [abs_le]; /-> ⊢ -(C * …) ≤ L (W * f * g) ∧ L (W * f * g) ≤ C * ((s / t * L (f * f) + t / s * L (g * g)) / 2) -/ constructor <;> linarith

lemma quadErr_nonneg (m i) : 0 ≤ quadErr m i := by unfold quadErr; /-> ⊢ 0 ≤ ∑ n ∈ range (2 * deg m i), (2 * ↑n + 1) * |∑ a ∈ range (deg m i), gw m i a * lv m i a n - if n = 0 then 1 else 0| -/ positivity

lemma nearly_exact {m i r n k} (h : r + n + k < 2 * deg m i) :
    |av (P r * P n * P k) - Qc m i (P r * P n * P k)| ≤ quadErr m i := by
  have avP (l) : av (P l) = if l = 0 then 1 else 0 := by
    have := av_PP l 0
    --> this : av (P l * P 0) = if l = 0 then 1 / (2 * ↑l + 1) else 0
    split_ifs at this ⊢ with h <;> simpa [h] using this
  let φ : C1 →ₗ[ℝ] ℝ := Qc m i - av - ∑ l ∈ range (2 * deg m i),
    ((2 * l + 1) * (Qc m i (P l) - av (P l))) • av ∘ₗ LinearMap.mulRight ℝ (P l)
  have : φ (P r * P n * P k) = 0 :=
    prod_vanish (φ ∘ₗ LinearMap.mulRight ℝ (P k)) r n fun a _ ha _ => prod_vanish φ a k fun b _ hb _ => by
      --> a : ℕ;  x✝³ : n ≤ a + r;  ha : a ≤ r + n;  x✝² : (a + r + n) % 2 = 0;  b : ℕ;  x✝¹ : k ≤ b + a
      --> hb : b ≤ a + k;  x✝ : (b + a + k) % 2 = 0  ⊢ φ (P b) = 0
      simp [φ, av_PP, show b < 2 * deg m i by omega]; field_simp; /-> ⊢ ((Qc m i) (P b) - av (P b)) * (1 - 1) = 0 -/ ring
  simp only [φ, LinearMap.sub_apply, LinearMap.sum_apply, LinearMap.smul_apply, smul_eq_mul] at this
  --> this : (Qc m i) (P r * P n * P k) - av (P r * P n * P k) - ∑ x ∈ range (2 * deg m i), (2 * ↑x + 1) * ((Qc m i) (P x) - av (P x)) * (av ∘ₗ LinearMap.mulRight ℝ (P x)) (P r * P n * P k) = 0
  rw [abs_sub_comm, sub_eq_zero.1 this]
  --> ⊢ |∑ x ∈ range (2 * deg m i), (2 * ↑x + 1) * ((Qc m i) (P x) - av (P x)) * (av ∘ₗ LinearMap.mulRight ℝ (P x)) (P r * P n * P k)| ≤ quadErr m i
  refine (abs_sum_le_sum_abs ..).trans (sum_le_sum fun l hl => ?_)
  --> l : ℕ;  hl : l ∈ range (2 * deg m i)
  --> ⊢ |(2 * ↑l + 1) * ((Qc m i) (P l) - av (P l)) * (av ∘ₗ LinearMap.mulRight ℝ (P l)) (P r * P n * P k)| ≤ (2 * ↑l + 1) * |∑ a ∈ range (deg m i), gw m i a * lv m i a l - if l = 0 then 1 else 0|
  rw [abs_mul, abs_mul, abs_of_pos (by positivity), avP, Qc_def,
    sum_congr rfl fun a ha => congrArg (gw m i a * ·) (lv_eq (mem_range.1 ha) (mem_range.1 hl))]
  --> ⊢ (2 * ↑l + 1) * |∑ a ∈ range (deg m i), gw m i a * (P l) (gx m i a) - if l = 0 then 1 else 0| * |…| ≤ (2 * ↑l + 1) * |∑ a ∈ range (deg m i), gw m i a * (P l) (gx m i a) - if l = 0 then 1 else 0|
  refine mul_le_of_le_one_right (by positivity) ?_
  --> ⊢ |(av ∘ₗ LinearMap.mulRight ℝ (P l)) (P r * P n * P k)| ≤ 1
  have h1 : av 1 = 1 := avP 0
  simpa [h1] using young_le av_mono (W := P r * P n * P k * P l) (C := 1) (fun x hx => by
    --> x : ℝ;  hx : |x| ≤ 1  ⊢ |(P r * P n * P k * P l) x| ≤ 1
    simp only [ContinuousMap.mul_apply, abs_mul]
    --> ⊢ |(P r) x| * |(P n) x| * |(P k) x| * |(P l) x| ≤ 1
    repeat first | exact abs_P_le _ hx | exact abs_nonneg _ | apply mul_le_one₀) one_pos one_pos 1 1

section
variable (M : MeshFacts) {m i : ℕ} (hm : m < 2) (hi : i < cells m)
include M hm hi

lemma om_gt {x : ℝ} (hx : |x| ≤ 1) : 1 / 4 < 1 - bend m i * x := by
  obtain ⟨b0, b1, b2, -⟩ := M.bends m hm i hi
  --> b0 : 0 ≤ bend m i;  b1 : bend m i ≤ ratio m i;  b2 : ratio m i ≤ 1 / 2
  nlinarith [(abs_le.1 hx).2]

lemma om_pos {x : ℝ} (hx : |x| ≤ 1) : 0 < 1 - bend m i * x := by linarith [om_gt M hm hi hx]

lemma rad_pos : 0 < rad m i := by
  obtain ⟨b0, b1, b2, -⟩ := M.bends m hm i hi
  --> b0 : 0 ≤ bend m i;  b1 : bend m i ≤ ratio m i;  b2 : ratio m i ≤ 1 / 2
  exact mul_pos (by linarith [((M.nodes m hm).2.2 i hi).1]) (by nlinarith)

lemma node_nonneg : 0 ≤ node m i := by
  induction i with
  --> hi : 0 < cells m  ⊢ 0 ≤ node m 0
  | zero => exact (M.nodes m hm).2.1.ge
  --> ih : i < cells m → 0 ≤ node m i;  hi : i + 1 < cells m  ⊢ 0 ≤ node m (i + 1)
  | succ i ih => exact (ih (by omega)).trans ((M.nodes m hm).2.2 i (by omega)).1.le

lemma chart_eq {x : ℝ} (hx : |x| ≤ 1) : chart m i x = mid m i + rad m i * (x / (1 - bend m i * x)) := by
  rw [chart, rinv_eq (om_gt M hm hi hx)]; /-> ⊢ mid m i + rad m i * (x * (1 - bend m i * x)⁻¹) = mid m i + rad m i * (x / (1 - bend m i * x)) -/ rfl

lemma chart_eq' {x : ℝ} (hx : |x| ≤ 1) :
    chart m i x = (node m i + node m (i + 1)) / 2 + (node m (i + 1) - node m i) / 2 * ((x - bend m i) / (1 - bend m i * x)) := by
  rw [chart_eq M hm hi hx, mid, rad]
  --> ⊢ (node m i + node m (i + 1)) / 2 - bend m i * (node m (i + 1) - node m i) / 2 + (node m (i + 1) - node m i) / 2 * (1 - bend m i ^ 2) * (x / (1 - bend m i * x)) = …
  linear_combination bend m i * (node m (i + 1) - node m i) / 2 * mul_inv_cancel₀ (om_pos M hm hi hx).ne'

lemma chart_ends : chart m i (-1) = node m i ∧ chart m i 1 = node m (i + 1) := by
  have h0 := om_pos M hm hi (x := -1) (by simp)
  --> h0 : 0 < 1 - bend m i * -1
  have h1 := om_pos M hm hi (x := 1) (by simp)
  --> h1 : 0 < 1 - bend m i * 1
  rw [chart_eq' M hm hi (by simp), chart_eq' M hm hi (by simp), div_eq_of_eq_mul h0.ne' (c := -1) (by ring),
    div_eq_of_eq_mul h1.ne' (c := 1) (by ring)]
  --> ⊢ (node m i + node m (i + 1)) / 2 + (node m (i + 1) - node m i) / 2 * -1 = node m i ∧ (node m i + node m (i + 1)) / 2 + (node m (i + 1) - node m i) / 2 * 1 = node m (i + 1)
  constructor <;> ring

lemma chart_nonneg {x : ℝ} (hx : |x| ≤ 1) : 0 ≤ chart m i x := by
  obtain ⟨b0, b1, b2, -⟩ := M.bends m hm i hi
  --> b0 : 0 ≤ bend m i;  b1 : bend m i ≤ ratio m i;  b2 : ratio m i ≤ 1 / 2
  have : -1 ≤ (x - bend m i) / (1 - bend m i * x) := by rw [le_div_iff₀ (om_pos M hm hi hx)]; /-> ⊢ -1 * (1 - bend m i * x) ≤ x - bend m i -/ nlinarith [(abs_le.1 hx).1]
  rw [chart_eq' M hm hi hx]
  --> ⊢ 0 ≤ (node m i + node m (i + 1)) / 2 + (node m (i + 1) - node m i) / 2 * ((x - bend m i) / (1 - bend m i * x))
  nlinarith [node_nonneg M hm hi, ((M.nodes m hm).2.2 i hi).1]

lemma om_near {x : ℝ} (hx : |x| ≤ 1) : ∀ᶠ y in nhds x, 1 / 4 < 1 - bend m i * y :=
  (isOpen_lt continuous_const (by fun_prop)).mem_nhds (om_gt M hm hi hx)

lemma chart_deriv {x : ℝ} (hx : |x| ≤ 1) : HasDerivAt (chart m i) (rad m i * rinv (1 - bend m i * x) ^ 2) x := by
  refine (((((hasDerivAt_id' x).fun_div (((hasDerivAt_id' x).const_mul (bend m i)).const_sub 1) (om_pos M hm hi hx).ne').const_mul
    (rad m i)).const_add (mid m i)).congr_deriv ?_).congr_of_eventuallyEq ((om_near M hm hi hx).mono fun y hy => ?_)
  --> ⊢ rad m i * ((1 * (1 - bend m i * x) - x * -(bend m i * 1)) / (1 - bend m i * x) ^ 2) = rad m i * rinv (1 - bend m i * x) ^ 2
  · rw [rinv_eq (om_gt M hm hi hx), inv_pow]; /-> ⊢ … = rad m i * ((1 - bend m i * x) ^ 2)⁻¹ -/ ring
  --> y : ℝ;  hy : 1 / 4 < 1 - bend m i * y
  --> ⊢ chart m i y = (fun x => mid m i + rad m i * (x / (1 - bend m i * x))) y
  · rw [chart, rinv_eq hy]; /-> ⊢ mid m i + rad m i * (y * (1 - bend m i * y)⁻¹) = (fun x => mid m i + rad m i * (x / (1 - bend m i * x))) y -/ rfl

lemma approx_potential {W : C1} {y z T : ℝ} (hT : 0 ≤ T) (hz : |y| + |z| ≤ strength m)
    (h : ∀ x, W x = y * softCoulomb (chart m i x) + z * softCoulomb (T + chart m i x)) : Approx m i W := by
  have h0 : 0 ≤ mid m i := by simpa [chart] using chart_nonneg M hm hi (x := 0) (by simp)
  obtain ⟨A, a1, a2⟩ := coulomb_series h0 le_rfl (rad_pos M hm hi) (M.bends m hm i hi)
  --> A : ℕ → ℝ
  --> a1 : ∀ (n : ℕ), |A n| ≤ coulomb (mid m i) * ∑ k ∈ range (terms - 1), ratio m i ^ k * |powLeg k n - bend m i * powLeg (k + 1) n|
  --> a2 : ∀ (x : ℝ), |x| ≤ 1 → |softCoulomb (mid m i + rad m i * (x / (1 - bend m i * x))) - (poly terms A) x| ≤ coulomb (mid m i) * (9 * ↑(terms - 1) * ratio m i ^ (terms - 1))
  obtain ⟨B, b1, b2⟩ := coulomb_series h0 (le_add_of_nonneg_left hT) (rad_pos M hm hi) (M.bends m hm i hi)
  --> B : ℕ → ℝ
  --> b1 : ∀ (n : ℕ), |B n| ≤ coulomb (mid m i) * ∑ k ∈ range (terms - 1), ratio m i ^ k * |powLeg k n - bend m i * powLeg (k + 1) n|
  --> b2 : ∀ (x : ℝ), |x| ≤ 1 → |softCoulomb (T + mid m i + rad m i * (x / (1 - bend m i * x))) - (poly terms B) x| ≤ coulomb (mid m i) * (9 * ↑(terms - 1) * ratio m i ^ (terms - 1))
  have mix {a b C : ℝ} (ha : |a| ≤ C) (hb : |b| ≤ C) : |y * a + z * b| ≤ strength m * C :=
    calc _ ≤ |y| * |a| + |z| * |b| := by simpa only [abs_mul] using abs_add_le (y * a) (z * b)
      _ ≤ |y| * C + |z| * C := by gcongr
      _ ≤ _ := by rw [← add_mul]; /-> ⊢ (|y| + |z|) * C ≤ strength m * C -/ exact mul_le_mul_of_nonneg_right hz ((abs_nonneg _).trans ha)
  refine ⟨fun n => y * A n + z * B n, fun n => mix (a1 n) (b1 n), fun x hx => ?_⟩
  --> x : ℝ;  hx : |x| ≤ 1  ⊢ |W x - (poly terms fun n => y * A n + z * B n) x| ≤ remainder m i
  refine le_of_eq_of_le (congrArg _ ?_) (mix (a2 x hx) (b2 x hx))
  --> ⊢ … = y * (softCoulomb (mid m i + rad m i * (x / (1 - bend m i * x))) - (poly terms A) x) + z * (softCoulomb (T + mid m i + rad m i * (x / (1 - bend m i * x))) - (poly terms B) x)
  simp only [h, chart_eq M hm hi hx, poly_apply, add_mul, sum_add_distrib, mul_assoc, ← mul_sum, add_assoc]; /-> ⊢ y * … + z * softCoulomb (T + (mid m i + rad m i * (x / (1 - bend m i * x)))) - (y * ∑ i ∈ range terms, A i * (P i) x + z * ∑ i ∈ range terms, B i * (P i) x) = y * (softCoulomb (mid m i + rad m i * (x / (1 - bend m i * x))) - ∑ n ∈ range terms, A n * (P n) x) + z * (softCoulomb (T + (mid m i + rad m i * (x / (1 - bend m i * x)))) - ∑ n ∈ range terms, B n * (P n) x) -/ ring

/-- The rule never overestimates the square of a polynomial, and is nearly exact. -/
lemma quad_square (c : ℕ → ℝ) :
    ∑ a ∈ range (deg m i), gw m i a * poly (deg m i) c (gx m i a) ^ 2 ≤ ∑ n ∈ range (deg m i), c n ^ 2 / (2 * n + 1) ∧
    (1 - 2 * tiny) * ∑ n ∈ range (deg m i), c n ^ 2 / (2 * n + 1) ≤ ∑ a ∈ range (deg m i), gw m i a * poly (deg m i) c (gx m i a) ^ 2 := by
  have h1 := (M.grams m hm i hi).1 c
  have h2 := (M.grams m hm i hi).2 c
  have e1 : ∑ n ∈ range (deg m i), ∑ k ∈ range (deg m i), c n * gram m i n k * c k =
      ∑ a ∈ range (deg m i), gw m i a * poly (deg m i) c (gx m i a) ^ 2 := by
    refine (form_gram ..).trans (sum_congr rfl fun a ha => ?_)
    --> a : ℕ;  ha : a ∈ range (deg m i)
    --> ⊢ gw m i a * (∑ c_1 ∈ range (deg m i), lv m i a c_1 * c c_1) ^ 2 = gw m i a * (poly (deg m i) c) (gx m i a) ^ 2
    rw [poly_apply]; congr 2
    --> ⊢ ∑ c_1 ∈ range (deg m i), lv m i a c_1 * c c_1 = ∑ n ∈ range (deg m i), c n * (P n) (gx m i a)
    exact sum_congr rfl fun n hn => by rw [lv_eq (mem_range.1 ha) (by rw [mem_range] at hn; omega), mul_comm]
  have e2 (t : ℝ) : ∑ n ∈ range (deg m i), ∑ k ∈ range (deg m i), c n * (t * legNorm n k) * c k =
      t * ∑ n ∈ range (deg m i), c n ^ 2 / (2 * n + 1) := by
    rw [mul_sum]; /-> ⊢ … = ∑ i ∈ range (deg m i), t * (c i ^ 2 / (2 * ↑i + 1)) -/ exact sum_congr rfl fun n hn => by simp [legNorm, mem_range.1 hn]; /-> n : ℕ;  hn : n ∈ range (deg m i)  ⊢ c n * (t * (2 * ↑n + 1)⁻¹) * c n = t * (c n ^ 2 / (2 * ↑n + 1)) -/ ring
  have e3 := e2 1
  --> e3 : ∑ n ∈ range (deg m i), ∑ k ∈ range (deg m i), c n * (1 * legNorm n k) * c k = 1 * ∑ n ∈ range (deg m i), c n ^ 2 / (2 * ↑n + 1)
  generalize 1 - 2 * tiny = t at *
  --> t : ℝ
  --> ⊢ ∑ a ∈ range (deg m i), gw m i a * (poly (deg m i) c) (gx m i a) ^ 2 ≤ ∑ n ∈ range (deg m i), c n ^ 2 / (2 * ↑n + 1) ∧ t * ∑ n ∈ range (deg m i), c n ^ 2 / (2 * ↑n + 1) ≤ ∑ a ∈ range (deg m i), gw m i a * (poly (deg m i) c) (gx m i a) ^ 2
  simp only [one_mul] at e3
  --> e3 : ∑ x ∈ range (deg m i), ∑ x_1 ∈ range (deg m i), c x * legNorm x x_1 * c x_1 = …
  simp only [mul_sub, sub_mul, sum_sub_distrib, e1, e2, e3, sub_nonneg] at h1 h2
  --> h1 : ∑ a ∈ range (deg m i), gw m i a * (poly (deg m i) c) (gx m i a) ^ 2 ≤ ∑ n ∈ range (deg m i), c n ^ 2 / (2 * ↑n + 1)
  --> h2 : t * ∑ n ∈ range (deg m i), c n ^ 2 / (2 * ↑n + 1) ≤ ∑ a ∈ range (deg m i), gw m i a * (poly (deg m i) c) (gx m i a) ^ 2
  exact ⟨h1, h2⟩

/-- The potential energy is at least its quadrature for the projection, less a penalty on each mode and on the error. -/
theorem quadrature_error {W : C1} (hW : Approx m i W) (f : C1) :
    ∑ a ∈ range (deg m i), gw m i a * (W (gx m i a) * pv m i f a ^ 2) ≤ av (W * f * f) +
      (∑ n ∈ range (deg m i), pen m i n * en f n + pen m i (deg m i) * av (err (deg m i) f * err (deg m i) f)) := by
  obtain ⟨A, a1, a2⟩ := hW
  --> A : ℕ → ℝ;  a1 : ∀ (n : ℕ), |A n| ≤ amp m i n
  --> a2 : ∀ (x : ℝ), |x| ≤ 1 → |W x - (poly terms A) x| ≤ remainder m i
  let F (n) := if n < deg m i then c1 f n • P n else err (deg m i) f
  let E (n k) : C1 →ₗ[ℝ] ℝ := (av - if n < deg m i ∧ k < deg m i then Qc m i else 0) ∘ₗ
    LinearMap.mulRight ℝ (F k) ∘ₗ LinearMap.mulRight ℝ (F n)
  have hE (n k V) : E n k V = av (V * F n * F k) - if n < deg m i ∧ k < deg m i then Qc m i (V * F n * F k) else 0 := by
    simp only [E]; /-> ⊢ ((av - if n < deg m i ∧ k < deg m i then Qc m i else 0) ∘ₗ LinearMap.mulRight ℝ (F k) ∘ₗ LinearMap.mulRight ℝ (F n)) V = … -/ split_ifs <;> rfl
  have hF {n} (h : n < deg m i) : F n = c1 f n • P n := if_pos h
  have hFp : F (deg m i) = err (deg m i) f := if_neg (lt_irrefl _)
  have avF {n} (h : n < deg m i) : av (F n * F n) = en f n := by simp [hF h, av_PP, en]; /-> ⊢ c1 f n * (c1 f n * (2 * ↑n + 1)⁻¹) = c1 f n ^ 2 / (2 * ↑n + 1) -/ ring
  have QF {n} (h : n < deg m i) : Qc m i (F n * F n) ≤ av (F n * F n) := by
    have := (quad_square M hm hi fun k => if k = n then c1 f n else 0).1
    --> this : ∑ a ∈ range (deg m i), gw m i a * (poly (deg m i) fun k => if k = n then c1 f n else 0) (gx m i a) ^ 2 ≤ ∑ n_1 ∈ range (deg m i), (if n_1 = n then c1 f n else 0) ^ 2 / (2 * ↑n_1 + 1)
    rw [← norm_poly, show poly (deg m i) _ = F n by simp [poly, hF h, h]] at this
    --> this : ∑ a ∈ range (deg m i), gw m i a * (F n) (gx m i a) ^ 2 ≤ av (F n * F n)
    simpa only [Qc_def, sq, ContinuousMap.mul_apply] using this
  have pair (n) (hn : n < deg m i + 1) (k) (hk : k < deg m i + 1) : |E n k W| ≤
      pairErr m i n k * ((young m i n / young m i k * av (F n * F n) + young m i k / young m i n * av (F k * F k)) / 2) := by
    have s0 := (M.pens m hm i hi n hn).1
    --> s0 : 0 < young m i n
    have t0 := (M.pens m hm i hi k hk).1
    --> t0 : 0 < young m i k
    generalize young m i n = s, young m i k = t at s0 t0
    --> s t : ℝ;  s0 : 0 < s;  t0 : 0 < t
    --> ⊢ |(E n k) W| ≤ pairErr m i n k * ((s / t * av (F n * F n) + t / s * av (F k * F k)) / 2)
    have := av_sq_nonneg (F n)
    --> this : 0 ≤ av (F n * F n)
    have := av_sq_nonneg (F k)
    --> this : 0 ≤ av (F k * F k)
    have q0 := quadErr_nonneg m i
    --> q0 : 0 ≤ quadErr m i
    set B := (s / t * av (F n * F n) + t / s * av (F k * F k)) / 2 with hB
    --> ⊢ |(E n k) W| ≤ pairErr m i n k * B
    have B0 : 0 ≤ B := by positivity
    have sup {V : C1} {C} (hV : ∀ x, |x| ≤ 1 → |V x| ≤ C) : |E n k V| ≤ (if n < deg m i ∧ k < deg m i then 2 else 1) * (C * B) := by
      have h1 := young_le av_mono hV s0 t0 (F n) (F k)
      --> h1 : |av (V * F n * F k)| ≤ C * ((s / t * av (F n * F n) + t / s * av (F k * F k)) / 2)
      have C0 : 0 ≤ C := (abs_nonneg _).trans (hV 0 (by simp))
      rw [hE]
      --> ⊢ |av (V * F n * F k) - if n < deg m i ∧ k < deg m i then (Qc m i) (V * F n * F k) else 0| ≤ …
      split_ifs with h
      --> h : n < deg m i ∧ k < deg m i  ⊢ |av (V * F n * F k) - (Qc m i) (V * F n * F k)| ≤ 2 * (C * B)
      · rw [two_mul]
        --> ⊢ |av (V * F n * F k) - (Qc m i) (V * F n * F k)| ≤ C * B + C * B
        refine (abs_sub _ _).trans (add_le_add h1 ((young_le (Qc_mono m i) hV s0 t0 _ _).trans ?_))
        --> ⊢ C * ((s / t * (Qc m i) (F n * F n) + t / s * (Qc m i) (F k * F k)) / 2) ≤ C * B
        rw [hB]; gcongr; /-> ⊢ (Qc m i) (F n * F n) ≤ av (F n * F n) -/ exacts [QF h.1, QF h.2]
      --> h : ¬(n < deg m i ∧ k < deg m i)  ⊢ |av (V * F n * F k) - 0| ≤ 1 * (C * B)
      · rwa [sub_zero, one_mul]
    have low (r) (hr : r + n + k < 2 * deg m i) : |E n k (P r)| ≤ quadErr m i * (2 * deg m i) * B := by
      have zero (l) (hl : r + l < deg m i) : av (P r * F l * F (deg m i)) = 0 := by
        rw [hFp, hF (by omega), mul_comm, mul_smul_comm, mul_smul_comm, map_smul]
        --> ⊢ c1 f l • av (err (deg m i) f * (P r * P l)) = 0
        exact smul_eq_zero_of_right _ (prod_vanish (av ∘ₗ LinearMap.mulLeft ℝ _) r l fun a _ ha _ => err_orth f (by omega))
      rw [hE]
      --> ⊢ |av (P r * F n * F k) - if n < deg m i ∧ k < deg m i then (Qc m i) (P r * F n * F k) else 0| ≤ quadErr m i * (2 * ↑(deg m i)) * B
      split_ifs with h
      --> h : n < deg m i ∧ k < deg m i
      --> ⊢ |av (P r * F n * F k) - (Qc m i) (P r * F n * F k)| ≤ quadErr m i * (2 * ↑(deg m i)) * B
      · rw [show P r * F n * F k = (c1 f n * c1 f k) • (P r * P n * P k) by rw [hF h.1, hF h.2]; ext; simp; /-> ⊢ c1 f k * (c1 f n * ((P r) a✝ * (P n) a✝ * (P k) a✝)) = c1 f n * c1 f k * ((P r) a✝ * (P n) a✝ * (P k) a✝) -/ ring,
          map_smul, map_smul, ← smul_sub, smul_eq_mul, abs_mul, mul_comm, mul_assoc (quadErr m i)]
        --> ⊢ |av (P r * P n * P k) - (Qc m i) (P r * P n * P k)| * |c1 f n * c1 f k| ≤ quadErr m i * (2 * ↑(deg m i) * B)
        refine mul_le_mul (nearly_exact hr) ?_ (abs_nonneg _) q0
        --> ⊢ |c1 f n * c1 f k| ≤ 2 * ↑(deg m i) * B
        have le {l} (h : l < deg m i) : |c1 f l| ^ 2 ≤ 2 * deg m i * av (F l * F l) := by
          have : (l:ℝ) + 1 ≤ deg m i := by exact_mod_cast h
          rw [avF h, en, sq_abs, ← mul_div_assoc, le_div_iff₀' (by positivity)]; gcongr; /-> ⊢ 2 * ↑l + 1 ≤ 2 * ↑(deg m i) -/ linarith
        calc _ ≤ (s / t * |c1 f n| ^ 2 + t / s * |c1 f k| ^ 2) / 2 := by
              rw [abs_mul, ← sub_nonneg]
              --> ⊢ 0 ≤ (s / t * |c1 f n| ^ 2 + t / s * |c1 f k| ^ 2) / 2 - |c1 f n| * |c1 f k|
              exact le_of_le_of_eq (b := (s * |c1 f n| - t * |c1 f k|) ^ 2 / (2 * s * t)) (by positivity) (by field_simp; /-> ⊢ (s * |c1 f n| - t * |c1 f k|) ^ 2 = s ^ 2 * |c1 f n| ^ 2 + t ^ 2 * |c1 f k| ^ 2 - s * |c1 f n| * t * |c1 f k| * 2 -/ ring)
          _ ≤ (s / t * (2 * deg m i * av (F n * F n)) + t / s * (2 * deg m i * av (F k * F k))) / 2 := by
              gcongr; /-> ⊢ |c1 f n| ^ 2 ≤ 2 * ↑(deg m i) * av (F n * F n) -/ exacts [le h.1, le h.2]
          _ = _ := by rw [hB]; /-> ⊢ … = 2 * ↑(deg m i) * ((s / t * av (F n * F n) + t / s * av (F k * F k)) / 2) -/ ring
      --> h : ¬(n < deg m i ∧ k < deg m i)  ⊢ |av (P r * F n * F k) - 0| ≤ quadErr m i * (2 * ↑(deg m i)) * B
      · obtain rfl | rfl : n = deg m i ∨ k = deg m i := by omega
        --> ⊢ |av (P r * F (deg m i) * F k) - 0| ≤ quadErr m i * (2 * ↑(deg m i)) * B
        · rw [mul_right_comm, zero k (by omega), sub_self, abs_zero]; /-> ⊢ 0 ≤ quadErr m i * (2 * ↑(deg m i)) * B -/ positivity
        --> ⊢ |av (P r * F n * F (deg m i)) - 0| ≤ quadErr m i * (2 * ↑(deg m i)) * B
        · rw [zero n (by omega), sub_self, abs_zero]; positivity
    rw [pairErr]
    --> ⊢ |(E n k) W| ≤ ((if n < deg m i ∧ k < deg m i then 2 else 1) * (remainder m i + ampTail m i (2 * deg m i - (n + k))) + quadErr m i * (2 * ↑(deg m i)) * ampTail m i 0) * B
    have c0 : (0:ℝ) ≤ if n < deg m i ∧ k < deg m i then 2 else 1 := by positivity
    generalize (if n < deg m i ∧ k < deg m i then (2:ℝ) else 1) = c at sup c0
    --> c : ℝ;  sup : ∀ {V : C1} {C : ℝ}, (∀ (x : ℝ), |x| ≤ 1 → |V x| ≤ C) → |(E n k) V| ≤ c * (C * B)
    --> c0 : 0 ≤ c  ⊢ |(E n k) W| ≤ (c * … + …) * B
    have each (r) : |E n k (A r • P r)| ≤ c * B * (if 2 * deg m i - (n + k) ≤ r then amp m i r else 0) +
        quadErr m i * (2 * deg m i) * B * (if 0 ≤ r then amp m i r else 0) := by
      have r0 := (abs_nonneg _).trans (a1 r)
      --> r0 : 0 ≤ amp m i r
      rw [map_smul, smul_eq_mul, abs_mul, mul_comm, if_pos r.zero_le]
      --> ⊢ |(E n k) (P r)| * |A r| ≤ … + quadErr m i * (2 * ↑(deg m i)) * B * amp m i r
      split_ifs with h
      --> h : 2 * deg m i - (n + k) ≤ r
      --> ⊢ |(E n k) (P r)| * |A r| ≤ c * B * amp m i r + quadErr m i * (2 * ↑(deg m i)) * B * amp m i r
      · exact le_add_of_le_of_nonneg (mul_le_mul (by simpa only [one_mul] using sup fun x hx => abs_P_le r hx) (a1 r)
          (abs_nonneg _) (by positivity)) (by positivity)
      --> h : ¬2 * deg m i - (n + k) ≤ r
      --> ⊢ |(E n k) (P r)| * |A r| ≤ c * B * 0 + quadErr m i * (2 * ↑(deg m i)) * B * amp m i r
      · exact le_add_of_nonneg_of_le (by simp) (mul_le_mul (low r (by omega)) (a1 r) (abs_nonneg _) (by positivity))
    rw [← sub_add_cancel W (poly terms A), map_add]
    --> ⊢ |(E n k) (W - poly terms A) + (E n k) (poly terms A)| ≤ …
    have series := (abs_sum_le_sum_abs _ (range terms)).trans (sum_le_sum fun r _ => each r)
    --> series : |∑ i ∈ range terms, (E n k) (A i • P i)| ≤ ∑ i_1 ∈ range terms, ((c * B * if 2 * deg m i - (n + k) ≤ i_1 then amp m i i_1 else 0) + quadErr m i * (2 * ↑(deg m i)) * B * if 0 ≤ i_1 then amp m i i_1 else 0)
    rw [← map_sum] at series
    --> series : |(E n k) (∑ x ∈ range terms, A x • P x)| ≤ …
    refine ((abs_add_le ..).trans (add_le_add (sup (V := W - poly terms A) a2) series)).trans_eq ?_
    --> ⊢ c * (remainder m i * B) + ∑ i_1 ∈ range terms, ((c * B * if 2 * deg m i - (n + k) ≤ i_1 then amp m i i_1 else 0) + quadErr m i * (2 * ↑(deg m i)) * B * if 0 ≤ i_1 then amp m i i_1 else 0) = …
    rw [sum_add_distrib, ← mul_sum, ← mul_sum, ampTail, ampTail]; /-> ⊢ c * (remainder m i * B) + ((c * B * ∑ i_1 ∈ range terms, …) + quadErr m i * (2 * ↑(deg m i)) * B * ∑ i_1 ∈ range terms, if 0 ≤ i_1 then amp m i i_1 else 0) = (c * (remainder m i + ∑ n_1 ∈ range terms, if 2 * deg m i - (n + k) ≤ n_1 then amp m i n_1 else 0) + quadErr m i * (2 * ↑(deg m i)) * ∑ n ∈ range terms, if 0 ≤ n then amp m i n else 0) * B -/ ring
  have sumF : ∑ n ∈ range (deg m i), F n = poly (deg m i) (c1 f) := sum_congr rfl fun n hn => hF (mem_range.1 hn)
  have total : ∑ n ∈ range (deg m i + 1), ∑ k ∈ range (deg m i + 1), E n k W =
      av (W * f * f) - ∑ a ∈ range (deg m i), gw m i a * (W (gx m i a) * pv m i f a ^ 2) := by
    simp only [hE, sum_sub_distrib]
    --> ⊢ (∑ x ∈ range (deg m i + 1), ∑ x_1 ∈ range (deg m i + 1), av (W * F x * F x_1) - ∑ x ∈ range (deg m i + 1), ∑ x_1 ∈ range (deg m i + 1), if x < deg m i ∧ x_1 < deg m i then (Qc m i) (W * F x * F x_1) else 0) = …
    congr 1
    --> ⊢ ∑ x ∈ range (deg m i + 1), ∑ x_1 ∈ range (deg m i + 1), av (W * F x * F x_1) = av (W * f * f)
    · simp only [← map_sum, ← mul_sum, ← sum_mul]
      --> ⊢ av ((W * ∑ i ∈ range (deg m i + 1), F i) * ∑ i ∈ range (deg m i + 1), F i) = av (W * f * f)
      rw [sum_range_succ, sumF, hFp, err, add_sub_cancel]
    --> ⊢ (∑ x ∈ range (deg m i + 1), …) = …
    · simp only [sum_range_succ, lt_irrefl, and_false, false_and, if_false, sum_const_zero, add_zero]
      --> ⊢ (∑ x ∈ range (deg m i), ∑ x_1 ∈ range (deg m i), …) = …
      rw [sum_congr rfl fun n hn => sum_congr rfl fun k hk => if_pos ⟨mem_range.1 hn, mem_range.1 hk⟩]
      --> ⊢ ∑ n ∈ range (deg m i), ∑ x ∈ range (deg m i), (Qc m i) (W * F n * F x) = …
      simp only [← map_sum, ← mul_sum, ← sum_mul, sumF]
      --> ⊢ (Qc m i) (W * poly (deg m i) (c1 f) * poly (deg m i) (c1 f)) = …
      simp only [Qc_def, pv, ContinuousMap.mul_apply, sq, mul_assoc]
  have h1 := sum_le_sum fun n hn => sum_le_sum fun k hk => (abs_le.1 (pair n (mem_range.1 hn) k (mem_range.1 hk))).1
  --> h1 : ∑ i_1 ∈ range (deg m i + 1), ∑ i_2 ∈ range (deg m i + 1), -(pairErr m i i_1 i_2 * ((young m i i_1 / young m i i_2 * av (F i_1 * F i_1) + young m i i_2 / young m i i_1 * av (F i_2 * F i_2)) / 2)) ≤ ∑ i_1 ∈ range (deg m i + 1), ∑ i ∈ range (deg m i + 1), (E i_1 i) W
  have h2 := sum_le_sum fun n hn => mul_le_mul_of_nonneg_right (M.pens m hm i hi n (mem_range.1 hn)).2.2 (av_sq_nonneg (F n))
  --> h2 : ∑ i_1 ∈ range (deg m i + 1), (∑ k ∈ range (deg m i + 1), pairErr m i i_1 k * (young m i i_1 / young m i k)) * av (F i_1 * F i_1) ≤ ∑ i_1 ∈ range (deg m i + 1), pen m i i_1 * av (F i_1 * F i_1)
  have symm (n k) : pairErr m i n k = pairErr m i k n := by simp only [pairErr, add_comm n k, and_comm]
  simp only [total, sum_neg_distrib, ← mul_div_assoc _ _ (2:ℝ), ← sum_div, mul_add, sum_add_distrib] at h1
  --> h1 : -((∑ x ∈ range (deg m i + 1), ∑ x_1 ∈ range (deg m i + 1), pairErr m i x x_1 * (young m i x / young m i x_1 * av (F x * F x)) + ∑ x ∈ range (deg m i + 1), ∑ x_1 ∈ range (deg m i + 1), pairErr m i x x_1 * (young m i x_1 / young m i x * av (F x_1 * F x_1))) / 2) ≤ av (W * f * f) - ∑ a ∈ range (deg m i), gw m i a * (W (gx m i a) * pv m i f a ^ 2)
  rw [sum_comm (f := fun n k => pairErr m i n k * (young m i k / young m i n * av (F k * F k))),
    sum_congr rfl fun n _ => sum_congr rfl fun k _ => congrArg (· * (young m i n / young m i k * av (F n * F n))) (symm k n)] at h1
  --> h1 : -((… + ∑ n ∈ range (deg m i + 1), ∑ k ∈ range (deg m i + 1), pairErr m i n k * (young m i n / young m i k * av (F n * F n))) / 2) ≤ …
  rw [sum_range_succ fun n => pen m i n * av (F n * F n), hFp,
    sum_congr rfl fun n hn => congrArg (pen m i n * ·) (avF (mem_range.1 hn))] at h2
  --> h2 : … ≤ ∑ n ∈ range (deg m i), pen m i n * en f n + pen m i (deg m i) * av (err (deg m i) f * err (deg m i) f)
  simp only [sum_mul, mul_assoc] at h2
  --> h2 : ∑ x ∈ range (deg m i + 1), ∑ x_1 ∈ range (deg m i + 1), pairErr m i x x_1 * (young m i x / young m i x_1 * av (F x * F x)) ≤ …
  linarith

/-- The discrete kinetic energy less the penalties, in terms of the low modes of `f` and of its derivative `g`. -/
def Kin (φ i : ℕ) (f g : C1) : ℝ :=
  ∑ n ∈ range (deg (φ / 2) i + 1), kept φ i n * en g n + ∑ n ∈ range (deg (φ / 2) i + 2), mass (φ / 2) i n * en f n

/-- **The discrete energy is a lower bound** on an interval: the unresolved kinetic energy pays for the projection error. -/
theorem interval_bound {φ} (hφ : φ < 3) (hd : φ / 2 = m) {W f g : C1} {c : ℝ} (hc : least m ≤ c) (hW : Approx m i (W - c • 1))
    (h : MD (bend m i) f g) : ∑ a ∈ range (deg m i), gw m i a * (W (gx m i a) * pv m i f a ^ 2) + Kin φ i f g ≤
      stiff φ i * av (g * g) + av (W * f * f) + baseline * av (f * f) := by
  have paid := M.paid φ hφ i (hd ▸ hi)
  --> paid : spent (φ / 2) i ≤ stiff φ i
  have hp := ((M.nodes m hm).2.2 i hi).2.1
  --> hp : 3 ≤ deg m i
  obtain ⟨b0, b1, b2, -⟩ := M.bends m hm i hi
  --> b0 : 0 ≤ bend m i;  b1 : bend m i ≤ ratio m i;  b2 : ratio m i ≤ 1 / 2
  obtain ⟨t0, t1, t2, t3, t4⟩ := M.thetas.2 m hm i hi
  --> t0 : 0 < youngSplit m i;  t1 : 0 < coercive m i;  t2 : 0 ≤ hold m i;  t3 : 0 ≤ theta m i
  --> t4 : pen m i (deg m i) + hold m i - least m ≤ theta m i
  have h1 := quadrature_error M hm hi hW f
  --> h1 : ∑ a ∈ range (deg m i), gw m i a * ((W - c • 1) (gx m i a) * pv m i f a ^ 2) ≤ av ((W - c • 1) * f * f) + (∑ n ∈ range (deg m i), pen m i n * en f n + pen m i (deg m i) * av (err (deg m i) f * err (deg m i) f))
  rw [sum_congr rfl (g := fun a => gw m i a * (W (gx m i a) * pv m i f a ^ 2) - c * (gw m i a * pv m i f a ^ 2))
    fun a _ => by simp; ring, sum_sub_distrib, ← mul_sum] at h1
  --> h1 : ∑ x ∈ range (deg m i), gw m i x * (W (gx m i x) * pv m i f x ^ 2) - c * ∑ i_1 ∈ range (deg m i), gw m i i_1 * pv m i f i_1 ^ 2 ≤ …
  simp only [sub_mul, smul_mul_assoc, one_mul, map_sub, map_smul, smul_eq_mul] at h1
  --> h1 : … ≤ av (W * f * f) - c * av (f * f) + …
  have h2 : av (err (deg m i) f * err (deg m i) f) ≤ byGradient m i * av (err (deg m i - 1) g * err (deg m i - 1) g) +
      byTop m i * (∑ n ∈ range (deg m i), en f n - ∑ n ∈ range (deg m i - 2), en f n) := by
    rw [byGradient, byTop, div_mul_eq_mul_div _ (coercive m i), div_mul_eq_mul_div _ (coercive m i), ← add_div, le_div_iff₀' t1]
    --> ⊢ coercive m i * … ≤ 9 / 8 * (1 + youngSplit m i) * plain m i * … + (4 * (1 + 1 / youngSplit m i) + 21 * (1 + youngSplit m i) * plain m i) * bend m i ^ 2 * …
    exact mapped_projection_error h (by omega) b0 (b1.trans b2) t0 rfl
  have top (g) {p q} (h : p ≤ q) (s : ℝ) : ∑ n ∈ range q, (if n < p then 0 else s) * en g n =
      s * (∑ n ∈ range q, en g n - ∑ n ∈ range p, en g n) := by
    obtain ⟨r, rfl⟩ := Nat.exists_eq_add_of_le h
    --> r : ℕ;  h : p ≤ p + r
    --> ⊢ ∑ n ∈ range (p + r), (if n < p then 0 else s) * en g n = s * (∑ n ∈ range (p + r), en g n - ∑ n ∈ range p, en g n)
    rw [sum_range_add, sum_range_add, sum_eq_zero fun n hn => by rw [if_pos (mem_range.1 hn), zero_mul]]
    --> ⊢ 0 + ∑ x ∈ range r, (if p + x < p then 0 else s) * en g (p + x) = s * (∑ x ∈ range p, en g x + ∑ x ∈ range r, en g (p + x) - ∑ n ∈ range p, en g n)
    simp [mul_sum]
  have h3 : ∑ n ∈ range (deg m i + 2), mass m i n * en f n =
      ∑ n ∈ range (deg m i), (baseline - pen m i n - 2 * tiny * |least m| - if n < deg m i - 2 then 0 else theta m i * byTop m i) * en f n +
        hold m i * (∑ n ∈ range (deg m i + 2), en f n - ∑ n ∈ range (deg m i), en f n) := by
    rw [sum_range_add, sum_range_add, add_sub_cancel_left, mul_sum]
    --> ⊢ ∑ x ∈ range (deg m i), mass m i x * en f x + ∑ x ∈ range 2, mass m i (deg m i + x) * en f (deg m i + x) = … + ∑ i_1 ∈ range 2, hold m i * en f (deg m i + i_1)
    exact congrArg₂ _ (sum_congr rfl fun n hn => by rw [mass, if_pos (mem_range.1 hn)]) (by simp [mass])
  rw [hd] at paid
  --> paid : spent m i ≤ stiff φ i
  simp only [Kin, hd, h3, kept, sub_mul, sum_sub_distrib, top g (show deg m i - 1 ≤ deg m i + 1 by omega),
    top f (Nat.sub_le (deg m i) 2), ← mul_sum]
  obtain ⟨q0, q1⟩ := quad_square M hm hi (c1 f)
  --> q0 : ∑ a ∈ range (deg m i), gw m i a * (poly (deg m i) (c1 f)) (gx m i a) ^ 2 ≤ ∑ n ∈ range (deg m i), c1 f n ^ 2 / (2 * ↑n + 1)
  --> q1 : (1 - 2 * tiny) * ∑ n ∈ range (deg m i), c1 f n ^ 2 / (2 * ↑n + 1) ≤ ∑ a ∈ range (deg m i), gw m i a * (poly (deg m i) (c1 f)) (gx m i a) ^ 2
  --> ⊢ (long)
  change ∑ a ∈ range (deg m i), gw m i a * pv m i f a ^ 2 ≤ ∑ n ∈ range (deg m i), en f n at q0
  change _ * ∑ n ∈ range (deg m i), en f n ≤ ∑ a ∈ range (deg m i), gw m i a * pv m i f a ^ 2 at q1
  --> q1 : (1 - 2 * tiny) * ∑ n ∈ range (deg m i), en f n ≤ ∑ a ∈ range (deg m i), gw m i a * pv m i f a ^ 2
  --> ⊢ (long)
  have f0 := bessel f (deg m i)
  --> f0 : ∑ n ∈ range (deg m i), en f n ≤ av (f * f)  ⊢ (long)
  simp only [norm_err, spent] at h1 h2 paid ⊢
  --> paid : theta m i * byGradient m i ≤ stiff φ i
  --> h1 : … ≤ av (W * f * f) - c * av (f * f) + (… + pen m i (deg m i) * (av (f * f) - ∑ n ∈ range (deg m i), en f n))
  --> h2 : av (f * f) - ∑ n ∈ range (deg m i), en f n ≤ byGradient m i * (av (g * g) - ∑ n ∈ range (deg m i - 1), en g n) + …
  --> ⊢ (long)
  linarith only [h1, mul_le_mul_of_nonneg_left h2 t3, mul_le_mul_of_nonneg_right t4 (sub_nonneg.2 f0),
    mul_le_mul_of_nonneg_left (bessel g (deg m i + 1)) (sub_nonneg.2 paid), mul_le_mul_of_nonneg_left (bessel f (deg m i + 2)) t2,
    mul_le_mul_of_nonneg_left f0 M.thetas.1, mul_le_mul_of_nonneg_right hc (sub_nonneg.2 (q0.trans f0)),
    mul_le_mul_of_nonneg_right (neg_abs_le (least m)) (sub_nonneg.2 q0), mul_le_mul_of_nonneg_left q1 (abs_nonneg (least m))]

end

lemma sum_two (n : ℕ) (F : ℕ → ℝ) : ∑ i ∈ range (n + 2), F i = F 0 + F 1 + ∑ i ∈ range n, F (i + 2) := by
  rw [sum_range_succ', sum_range_succ']; /-> ⊢ ∑ k ∈ range n, F (k + 1 + 1) + F (0 + 1) + F 0 = F 0 + F 1 + ∑ i ∈ range n, F (i + 2) -/ ring_nf

/-- The unknowns determine the low modes of the derivative. -/
lemma gradMoment_sum {m i f g} (h : MD (bend m i) f g) {n} (hn : n ≤ deg m i) :
    ∑ d ∈ range (dofs m i), gradMoment m i d n * unk f d = av (g * P n) := by
  have step (A : ℕ → ℕ → ℝ) (u : C1) (N) (hA : ∀ c < N + 1, ∑ d ∈ range (dofs m i), A d c * unk f d = unk u c) (c) (hc : c < N) :
      ∑ d ∈ range (dofs m i), (if c < 2 then taper m i c * A d c else tapered m i (c - 2) (A d (c - 3 + 2)) (A d c) (A d (c + 1))) * unk f d =
        unk (om (bend m i) * u) c := by
    split_ifs with h2
    --> h2 : c < 2  ⊢ ∑ x ∈ range (dofs m i), taper m i c * A x c * unk f x = unk (om (bend m i) * u) c
    · simp only [mul_assoc, ← mul_sum, hA c (by omega)]
      --> ⊢ taper m i c * unk u c = unk (om (bend m i) * u) c
      interval_cases c <;> norm_num [taper, unk]
    --> h2 : ¬c < 2
    --> ⊢ ∑ x ∈ range (dofs m i), tapered m i (c - 2) (A x (c - 3 + 2)) (A x c) (A x (c + 1)) * unk f x = unk (om (bend m i) * u) c
    · trans tapered m i (c - 2) (unk u (c - 3 + 2)) (unk u c) (unk u (c + 1))
      --> ⊢ … = tapered m i (c - 2) (unk u (c - 3 + 2)) (unk u c) (unk u (c + 1))
      · rw [← hA _ (by omega), ← hA _ (by omega), ← hA _ (by omega)]
        --> ⊢ … = tapered m i (c - 2) (∑ d ∈ range (dofs m i), A d (c - 3 + 2) * unk f d) (∑ d ∈ range (dofs m i), A d c * unk f d) (∑ d ∈ range (dofs m i), A d (c + 1) * unk f d)
        simp only [tapered, mul_sum, ← sum_add_distrib, ← sum_sub_distrib]
        --> ⊢ ∑ x ∈ range (dofs m i), (A x c - bend m i * (ladder (c - 2) 0 * A x (c - 3 + 2) + ladder (c - 2) 1 * A x (c + 1))) * unk f x = ∑ x ∈ range (dofs m i), (A x c * unk f x - bend m i * (ladder (c - 2) 0 * (A x (c - 3 + 2) * unk f x) + ladder (c - 2) 1 * (A x (c + 1) * unk f x)))
        exact sum_congr rfl fun _ _ => by ring
      --> ⊢ tapered m i (c - 2) (unk u (c - 3 + 2)) (unk u c) (unk u (c + 1)) = unk (om (bend m i) * u) c
      · obtain ⟨c, rfl⟩ := Nat.exists_eq_add_of_le' (not_lt.1 h2)
        --> hc : c + 2 < N;  h2 : ¬c + 2 < 2
        --> ⊢ tapered m i (c + 2 - 2) (unk u (c + 2 - 3 + 2)) (unk u (c + 2)) (unk u (c + 2 + 1)) = unk (om (bend m i) * u) (c + 2)
        simp [tapered, unk, c1_om]
  have h1 : ∀ c < deg m i + 3, ∑ d ∈ range (dofs m i), once m i d c * unk f d = _ :=
    step (fun d c => kron c d) f _ fun c (hc : c < dofs m i) => by simp [kron, hc]
  --> h1 : ∀ c < deg m i + 3, ∑ d ∈ range (dofs m i), once m i d c * unk f d = unk (om (bend m i) * f) c
  have h2 : ∀ c < deg m i + 2, ∑ d ∈ range (dofs m i), twice m i d c * unk f d = _ := step (once m i) _ _ h1
  --> h2 : ∀ c < deg m i + 2, ∑ d ∈ range (dofs m i), twice m i d c * unk f d = unk (om (bend m i) * (om (bend m i) * f)) c
  simp only [gradMoment, add_mul, sum_add_distrib, sum_mul, mul_assoc]
  --> ⊢ ∑ x ∈ range (dofs m i), ∑ x_1 ∈ range (deg m i + 2), Numerics.slope n x_1 * (twice m i x x_1 * unk f x) + ∑ x ∈ range (dofs m i), bend m i / (2 * ↑n + 1) * (once m i x (n + 2) * unk f x) = av (g * P n)
  rw [sum_comm, ← mul_sum, h1 _ (by omega), sum_congr rfl fun c hc => (mul_sum ..).symm.trans (congrArg _ (h2 c (mem_range.1 hc))),
    slope_sum h.wd hn]
  --> ⊢ av ((g - bend m i • (om (bend m i) * f)) * P n) + bend m i / (2 * ↑n + 1) * unk (om (bend m i) * f) (n + 2) = av (g * P n)
  simp [unk, c1, sub_mul]; field_simp; /-> ⊢ av (g * P n) - bend m i * av (om (bend m i) * f * P n) + bend m i * av (om (bend m i) * f * P n) = av (g * P n) -/ ring

lemma Kin_eq {φ m i f g} (hd : φ / 2 = m) (h : MD (bend m i) f g) :
    Kin φ i f g = ∑ c ∈ range (dofs m i), ∑ d ∈ range (dofs m i), unk f c * modal φ i c d * unk f d := by
  simp only [Kin, modal, hd, mul_add, add_mul, sum_add_distrib]
  --> ⊢ ∑ x ∈ range (deg m i + 1), kept φ i x * en g x + ∑ x ∈ range (deg m i + 2), mass m i x * en f x = ∑ x ∈ range (dofs m i), ∑ x_1 ∈ range (dofs m i), (unk f x * ∑ x_2 ∈ range (deg m i + 1), modeWeight φ i x_2 * gradMoment m i x x_2 * gradMoment m i x_1 x_2) * unk f x_1 + ∑ x ∈ range (dofs m i), ∑ x_1 ∈ range (dofs m i), (unk f x * if 2 ≤ x ∧ x = x_1 then mass m i (x - 2) / (2 * ↑(x - 2) + 1) else 0) * unk f x_1
  congr 1
  --> ⊢ ∑ x ∈ range (deg m i + 1), kept φ i x * en g x = ∑ x ∈ range (dofs m i), ∑ x_1 ∈ range (dofs m i), (unk f x * ∑ x_2 ∈ range (deg m i + 1), modeWeight φ i x_2 * gradMoment m i x x_2 * gradMoment m i x_1 x_2) * unk f x_1
  · rw [form_gram]
    --> ⊢ … = ∑ a ∈ range (deg m i + 1), modeWeight φ i a * (∑ c ∈ range (dofs m i), gradMoment m i c a * unk f c) ^ 2
    refine sum_congr rfl fun n hn => ?_
    --> n : ℕ;  hn : n ∈ range (deg m i + 1)
    --> ⊢ kept φ i n * en g n = modeWeight φ i n * (∑ c ∈ range (dofs m i), gradMoment m i c n * unk f c) ^ 2
    rw [gradMoment_sum h (by rw [mem_range] at hn; omega), modeWeight, en, c1]; /-> ⊢ kept φ i n * (((2 * ↑n + 1) * av (g * P n)) ^ 2 / (2 * ↑n + 1)) = kept φ i n * (2 * ↑n + 1) * av (g * P n) ^ 2 -/ field_simp
  --> ⊢ ∑ x ∈ range (deg m i + 2), mass m i x * en f x = ∑ x ∈ range (dofs m i), ∑ x_1 ∈ range (dofs m i), (unk f x * if 2 ≤ x ∧ x = x_1 then mass m i (x - 2) / (2 * ↑(x - 2) + 1) else 0) * unk f x_1
  · rw [eq_comm, sum_congr rfl fun c hc => sum_eq_single_of_mem c hc fun d _ h => by simp [h.symm], dofs, sum_two (deg m i + 2)]
    --> ⊢ (unk f 0 * if 2 ≤ 0 ∧ 0 = 0 then mass m i (0 - 2) / (2 * ↑(0 - 2) + 1) else 0) * unk f 0 + (unk f 1 * if 2 ≤ 1 ∧ 1 = 1 then mass m i (1 - 2) / (2 * ↑(1 - 2) + 1) else 0) * unk f 1 + ∑ i_1 ∈ range (deg m i + 2), (unk f (i_1 + 2) * if 2 ≤ i_1 + 2 ∧ i_1 + 2 = i_1 + 2 then mass m i (i_1 + 2 - 2) / (2 * ↑(i_1 + 2 - 2) + 1) else 0) * unk f (i_1 + 2) = …
    simp [unk, en]
    --> ⊢ ∑ x ∈ range (deg m i + 2), c1 f x * (mass m i x / (2 * ↑x + 1)) * c1 f x = ∑ x ∈ range (deg m i + 2), mass m i x * (c1 f x ^ 2 / (2 * ↑x + 1))
    exact sum_congr rfl fun _ _ => by ring

/-- The trace of the product of two positive forms. -/
lemma psd_pairing {n} {A B : ℕ → ℕ → ℝ} (hA : psd n A) (hB : psd n B) (symm : ∀ c d, B c d = B d c) :
    0 ≤ ∑ c ∈ range n, ∑ d ∈ range n, A c d * B c d := …  -- left out, as it's proved elsewhere

/-- The projection in the second variable, on the line through its Gauss point `b`. -/
def rowf (m j : ℕ) (F : C2) (b : ℕ) : C1 := ∑ l ∈ range (deg m j), P l (gx m j b) • cy F l

lemma rowf_apply (m j F b x) : rowf m j F b x = pv m j (slice F x) b := by
  simp [rowf, pv, poly_apply, cy_apply, mul_comm]

lemma c1_rowf (m j F b n) : c1 (rowf m j F b) n = poly (deg m j) (fun l => c1 (cy F l) n) (gx m j b) := by
  simp only [rowf, c1, poly_apply, sum_mul, map_sum, smul_mul_assoc, map_smul, smul_eq_mul, mul_sum]
  --> ⊢ ∑ i ∈ range (deg m j), (2 * ↑n + 1) * ((P i) (gx m j b) * av (cy F i * P n)) = ∑ n_1 ∈ range (deg m j), (2 * ↑n + 1) * av (cy F n_1 * P n) * (P n_1) (gx m j b)
  exact sum_congr rfl fun _ _ => by ring

lemma DX.rowf {β F G} (h : DX β F G) (m j b) : MD β (rowf m j F b) (rowf m j G b) := fun n => by
  --> ⊢ av (FEM.rowf m j G b * P n) + av (FEM.rowf m j F b * (om β * om β * D n - β • (om β * P n))) = (1 - β) ^ 2 / 2 * (FEM.rowf m j F b) 1 - (-1) ^ n * (1 + β) ^ 2 / 2 * (FEM.rowf m j F b) (-1)
  simp only [FEM.rowf, sum_mul, map_sum, smul_mul_assoc, map_smul, smul_eq_mul, ← sum_add_distrib, ← mul_add, h.cy _ n,
    ContinuousMap.sum_apply, ContinuousMap.smul_apply, mul_sum, ← sum_sub_distrib]
  --> ⊢ ∑ x ∈ range (deg m j), (P x) (gx m j b) * ((1 - β) ^ 2 / 2 * (FEM.cy F x) 1 - (-1) ^ n * (1 + β) ^ 2 / 2 * (FEM.cy F x) (-1)) = ∑ x ∈ range (deg m j), ((1 - β) ^ 2 / 2 * ((P x) (gx m j b) * (FEM.cy F x) 1) - (-1) ^ n * (1 + β) ^ 2 / 2 * ((P x) (gx m j b) * (FEM.cy F x) (-1)))
  exact sum_congr rfl fun _ _ => by ring

lemma rows_le (M : MeshFacts) {m j} (hm : m < 2) (hj : j < cells m) (F) :
    ∑ b ∈ range (deg m j), gw m j b * av (rowf m j F b * rowf m j F b) ≤ av2 (F * F) := by
  have := av_mono (f := ∑ b ∈ range (deg m j), gw m j b • (rowf m j F b * rowf m j F b)) (g := avy (F * F)) fun x _ =>
    le_of_eq_of_le (by simp [rowf_apply, pv, sq]) ((quad_square M hm hj _).1.trans (bessel (slice F x) _))
  --> this : av (∑ b ∈ range (deg m j), gw m j b • (rowf m j F b * rowf m j F b)) ≤ av (avy (F * F))
  simpa [av_avy] using this

/-- The map from the reference square to cell `(i, j)` of sector `k`. -/
def place (k i j : ℕ) (p : ℝ × ℝ) : ℝ × ℝ := (chart 0 i p.1, chart k j p.2)

@[fun_prop] lemma place_continuous (k i j) : Continuous (place k i j) := by unfold place; /-> ⊢ Continuous fun p => (chart 0 i p.1, chart k j p.2) -/ fun_prop

def Wc (k i j : ℕ) (z : ℕ → ℝ) (E : ℝ) : C2 := ⟨fun p => Vgap z (place k i j p) - E, by unfold Vgap; /-> ⊢ Continuous fun p => z 0 * softCoulomb (place k i j p).1 + z 1 * softCoulomb (place k i j p).2 + z 2 * softCoulomb ((place k i j p).1 + (place k i j p).2) - E -/ fun_prop⟩

/-- **The discrete energy is a lower bound** on a cell. -/
theorem square_bound (M : MeshFacts) {k i j} (hk : k < 2) (hi : i < cells 0) (hj : j < cells k) {z : ℕ → ℝ} {E}
    (fit : misfit k (z 0) (z 1) (z 2) E ≤ 0) {F G H} (hg : DX (bend 0 i) F G) (hh : DX (bend k j) (sw F) (sw H)) :
    ∑ b ∈ range (deg k j), gw k j b * ∑ a ∈ range (deg 0 i), gw 0 i a *
        ((pointPotential k i j b a (z 0) (z 1) (z 2) - E - 2 * baseline) * pv 0 i (rowf k j F b) a ^ 2) +
      ∑ b ∈ range (deg k j), gw k j b * Kin k i (rowf k j F b) (rowf k j G b) + ∑ a ∈ range (deg 0 i), gw 0 i a * Kin (2 * k) j (rowf 0 i (sw F) a) (rowf 0 i (sw H) a) ≤
    stiff k i * av2 (G * G) + stiff (2 * k) j * av2 (H * H) + av2 (Wc k i j z E * F * F) := by
  have k2 : 2 * k / 2 = k := by omega
  simp only [misfit, max_le_iff, ← max_add_add_right] at fit
  --> fit : (|z 0| - strength 0 + |z 2| ≤ 0 ∧ |z 1| - strength k + |z 2| ≤ 0) ∧ least 0 - min 0 (z 1 / soft) + E + 2 * baseline ≤ 0 ∧ least k - min 0 (z 0 / soft) + E + 2 * baseline ≤ 0
  obtain ⟨⟨f0, f1⟩, f2, f3⟩ := fit
  --> f0 : |z 0| - strength 0 + |z 2| ≤ 0;  f1 : |z 1| - strength k + |z 2| ≤ 0
  --> f2 : least 0 - min 0 (z 1 / soft) + E + 2 * baseline ≤ 0
  --> f3 : least k - min 0 (z 0 / soft) + E + 2 * baseline ≤ 0
  have between (y x : ℝ) : min 0 (y / soft) ≤ y * softCoulomb x := by
    have v1 : softCoulomb x ≤ 1 / soft := by
      rw [sc_eq]; /-> ⊢ 1 / √(x ^ 2 + soft ^ 2) ≤ 1 / soft -/ exact one_div_le_one_div_of_le soft_pos (Real.le_sqrt_of_sq_le (by nlinarith))
    rcases le_total 0 y with h | h
    --> h : 0 ≤ y
    · exact min_le_of_left_le (mul_nonneg h (sc_pos x).le)
    --> h : y ≤ 0
    · exact min_le_of_right_le (by rw [← mul_one_div]; /-> ⊢ y * (1 / soft) ≤ y * softCoulomb x -/ exact mul_le_mul_of_nonpos_left v1 h)
  let V := Wc k i j z (E + baseline)
  obtain ⟨U, u1, u2⟩ : ∃ U : ℕ → C1, (∀ x c, unk (slice F x) c = U c x) ∧ ∀ a c, unk (rowf 0 i (sw F) a) c = pv 0 i (U c) a :=
    ⟨fun c => if c = 0 then slice (sw F) (-1) else if c = 1 then slice (sw F) 1 else cy F (c - 2),
      fun x c => by simp only [unk]; /-> x : ℝ;  c : ℕ  ⊢ (if c = 0 then (slice F x) (-1) else if c = 1 then (slice F x) 1 else c1 (slice F x) (c - 2)) = (if c = 0 then slice (sw F) (-1) else if c = 1 then slice (sw F) 1 else cy F (c - 2)) x -/ split_ifs <;> rfl,
      fun a c => by simp only [unk]; /-> a c : ℕ  ⊢ (if c = 0 then (rowf 0 i (sw F) a) (-1) else if c = 1 then (rowf 0 i (sw F) a) 1 else c1 (rowf 0 i (sw F) a) (c - 2)) = pv 0 i (if c = 0 then slice (sw F) (-1) else if c = 1 then slice (sw F) 1 else cy F (c - 2)) a -/ split_ifs <;> simp only [rowf_apply, c1_rowf, c1_cy_sw, pv]⟩
  have cols := av_mono
    (f := ∑ b ∈ range (deg k j), gw k j b • (slice (sw V) (gx k j b) * rowf k j F b * rowf k j F b) +
      ∑ c ∈ range (dofs k j), ∑ d ∈ range (dofs k j), modal (2 * k) j c d • (U c * U d))
    (g := stiff (2 * k) j • avy (H * H) + avy (V * F * F) + baseline • avy (F * F)) fun x hx => by
      --> x : ℝ;  hx : |x| ≤ 1
      --> ⊢ (∑ b ∈ range (deg k j), gw k j b • (slice (sw V) (gx k j b) * rowf k j F b * rowf k j F b) + ∑ c ∈ range (dofs k j), ∑ d ∈ range (dofs k j), modal (2 * k) j c d • (U c * U d)) x ≤ (stiff (2 * k) j • avy (H * H) + avy (V * F * F) + baseline • avy (F * F)) x
      have md : MD (bend k j) (slice F x) (slice H x) := hh.md x
      refine le_of_eq_of_le ?_ (interval_bound M hk hj (by omega) k2 (W := slice V x) (c := z 0 * softCoulomb (chart 0 i x) - E - baseline)
        (by linarith [between (z 0) (chart 0 i x), M.thetas.1])
        (approx_potential M hk hj (y := z 1) (z := z 2) (chart_nonneg M two_pos hi hx) (by linarith)
          fun y => by simp [V, Wc, Vgap, place]; ring) md)
      --> ⊢ … = ∑ a ∈ range (deg k j), gw k j a * ((slice V x) (gx k j a) * pv k j (slice F x) a ^ 2) + Kin (2 * k) j (slice F x) (slice H x)
      simp only [ContinuousMap.add_apply, ContinuousMap.sum_apply, Kin_eq k2 md]
      --> ⊢ ∑ i ∈ range (deg k j), (gw k j i • (slice (sw V) (gx k j i) * rowf k j F i * rowf k j F i)) x + ∑ x_1 ∈ range (dofs k j), ∑ i ∈ range (dofs k j), (modal (2 * k) j x_1 i • (U x_1 * U i)) x = … + ∑ c ∈ range (dofs k j), ∑ d ∈ range (dofs k j), unk (slice F x) c * modal (2 * k) j c d * unk (slice F x) d
      refine congrArg₂ _ (sum_congr rfl fun _ _ => ?_) (sum_congr rfl fun _ _ => sum_congr rfl fun _ _ => ?_) <;>
        simp only [ContinuousMap.smul_apply, ContinuousMap.mul_apply, smul_eq_mul, rowf_apply, u1, slice_apply, sw_apply, Prod.swap] <;> ring
  --> cols : av (∑ b ∈ range (deg k j), gw k j b • (slice (sw V) (gx k j b) * rowf k j F b * rowf k j F b) + ∑ c ∈ range (dofs k j), ∑ d ∈ range (dofs k j), modal (2 * k) j c d • (U c * U d)) ≤ av (stiff (2 * k) j • avy (H * H) + avy (V * F * F) + baseline • avy (F * F))
  simp only [map_add, map_sum, map_smul, smul_eq_mul, av_avy] at cols
  --> cols : ∑ x ∈ range (deg k j), gw k j x * av (slice (sw V) (gx k j x) * rowf k j F x * rowf k j F x) + ∑ x ∈ range (dofs k j), ∑ x_1 ∈ range (dofs k j), modal (2 * k) j x x_1 * av (U x * U x_1) ≤ stiff (2 * k) j * av2 (H * H) + av2 (V * F * F) + baseline * av2 (F * F)
  have rows (b) : ∑ a ∈ range (deg 0 i), gw 0 i a * ((pointPotential k i j b a (z 0) (z 1) (z 2) - E - 2 * baseline) *
      pv 0 i (rowf k j F b) a ^ 2) + Kin k i (rowf k j F b) (rowf k j G b) ≤
      stiff k i * av (rowf k j G b * rowf k j G b) + av (slice (sw V) (gx k j b) * rowf k j F b * rowf k j F b) := by
    have := interval_bound M two_pos hi (φ := k) (by omega) (by omega) (W := slice (sw V) (gx k j b) - baseline • 1)
      (c := z 1 * softCoulomb (chart k j (gx k j b)) - E - 2 * baseline) (by linarith [between (z 1) (chart k j (gx k j b))])
      (approx_potential M two_pos hi (y := z 0) (z := z 2) (chart_nonneg M hk hj (x := gx k j b) (Real.abs_cos_le_one _)) (by linarith)
        fun y => by simp [V, Wc, Vgap, place]; ring_nf) (hg.rowf k j b)
    --> this : ∑ a ∈ range (deg 0 i), gw 0 i a * ((slice (sw V) (gx k j b) - baseline • 1) (gx 0 i a) * pv 0 i (rowf k j F b) a ^ 2) + Kin k i (rowf k j F b) (rowf k j G b) ≤ stiff k i * av (rowf k j G b * rowf k j G b) + av ((slice (sw V) (gx k j b) - baseline • 1) * rowf k j F b * rowf k j F b) + baseline * av (rowf k j F b * rowf k j F b)
    refine le_of_eq_of_le (congrArg (· + _) (sum_congr rfl fun a _ => ?_)) (this.trans_eq (by simp [sub_mul]; /-> ⊢ … + (… - baseline * av (rowf k j F b * rowf k j F b)) + baseline * av (rowf k j F b * rowf k j F b) = stiff k i * av (rowf k j G b * rowf k j G b) + av (slice (sw V) (gx k j b) * rowf k j F b * rowf k j F b) -/ ring))
    --> a : ℕ;  x✝ : a ∈ range (deg 0 i)
    --> ⊢ … = gw 0 i a * ((slice (sw V) (gx k j b) - baseline • 1) (gx 0 i a) * pv 0 i (rowf k j F b) a ^ 2)
    congr 2
    --> ⊢ … - 2 * baseline = …
    simp [V, Wc, Vgap, place, pointPotential, pointCoulomb, coulomb_eq, point, gx, chart_eq M two_pos hi (Real.abs_cos_le_one _),
      chart_eq M hk hj (Real.abs_cos_le_one _)]
    ring
  have h1 := sum_le_sum fun b (_ : b ∈ range (deg k j)) => mul_le_mul_of_nonneg_left (rows b) (gw_nonneg k j b)
  --> h1 : ∑ i_1 ∈ range (deg k j), gw k j i_1 * (∑ a ∈ range (deg 0 i), gw 0 i a * ((pointPotential k i j i_1 a (z 0) (z 1) (z 2) - E - 2 * baseline) * pv 0 i (rowf k j F i_1) a ^ 2) + Kin k i (rowf k j F i_1) (rowf k j G i_1)) ≤ ∑ i_1 ∈ range (deg k j), gw k j i_1 * (stiff k i * av (rowf k j G i_1 * rowf k j G i_1) + av (slice (sw V) (gx k j i_1) * rowf k j F i_1 * rowf k j F i_1))
  simp only [mul_add (gw k j _), sum_add_distrib, mul_left_comm _ (stiff k i), ← mul_sum] at h1
  --> h1 : ∑ x ∈ range (deg k j), gw k j x * ∑ a ∈ range (deg 0 i), gw 0 i a * ((pointPotential k i j x a (z 0) (z 1) (z 2) - E - 2 * baseline) * pv 0 i (rowf k j F x) a ^ 2) + ∑ x ∈ range (deg k j), gw k j x * Kin k i (rowf k j F x) (rowf k j G x) ≤ stiff k i * ∑ i ∈ range (deg k j), gw k j i * av (rowf k j G i * rowf k j G i) + ∑ x ∈ range (deg k j), gw k j x * av (slice (sw V) (gx k j x) * rowf k j F x * rowf k j F x)
  have h2 := mul_le_mul_of_nonneg_left (rows_le M hk hj G) (show 0 ≤ stiff k i by unfold stiff part; /-> ⊢ 0 ≤ (if k = 0 then 1 / 2 else if k = 1 then 3 / 10 else 1 / 7) / rad (k / 2) i ^ 2 -/ positivity)
  --> h2 : stiff k i * ∑ b ∈ range (deg k j), gw k j b * av (rowf k j G b * rowf k j G b) ≤ stiff k i * av2 (G * G)
  have h3 : ∑ a ∈ range (deg 0 i), gw 0 i a * Kin (2 * k) j (rowf 0 i (sw F) a) (rowf 0 i (sw H) a) ≤
      ∑ c ∈ range (dofs k j), ∑ d ∈ range (dofs k j), modal (2 * k) j c d * av (U c * U d) := by
    have pos := M.modals (2 * k) (by omega) j (by rwa [k2])
    --> pos : psd (dofs (2 * k / 2) j) fun c d => modal (2 * k) j c d
    rw [k2] at pos
    --> pos : psd (dofs k j) fun c d => modal (2 * k) j c d
    have := psd_pairing (B := fun c d => av (U c * U d) - ∑ a ∈ range (deg 0 i), gw 0 i a * pv 0 i (U c) a * pv 0 i (U d) a) pos
      (fun x => by
        --> x : ℕ → ℝ
        simp only [mul_sub, sub_mul, sum_sub_distrib, sub_nonneg]
        --> ⊢ ∑ x_1 ∈ range (dofs k j), ∑ x_2 ∈ range (dofs k j), (x x_1 * ∑ a ∈ range (deg 0 i), gw 0 i a * pv 0 i (U x_1) a * pv 0 i (U x_2) a) * x x_2 ≤ ∑ x_1 ∈ range (dofs k j), ∑ x_2 ∈ range (dofs k j), x x_1 * av (U x_1 * U x_2) * x x_2
        rw [form_gram _ _ _ _ fun a c => pv 0 i (U c) a]
        --> ⊢ ∑ a ∈ range (deg 0 i), gw 0 i a * (∑ c ∈ range (dofs k j), pv 0 i (U c) a * x c) ^ 2 ≤ …
        refine le_of_eq_of_le (sum_congr rfl fun a _ => ?_)
          (((quad_square M two_pos hi _).1.trans (bessel (∑ c ∈ range (dofs k j), x c • U c) _)).trans_eq ?_)
        --> a : ℕ;  x✝ : a ∈ range (deg 0 i)
        --> ⊢ … = gw 0 i a * (poly (deg 0 i) (c1 (∑ c ∈ range (dofs k j), x c • U c))) (gx 0 i a) ^ 2
        · congr 2
          --> ⊢ ∑ c ∈ range (dofs k j), pv 0 i (U c) a * x c = …
          simp only [pv, poly_apply, c1, sum_mul, map_sum, smul_mul_assoc, map_smul, smul_eq_mul, mul_sum]
          --> ⊢ ∑ x_1 ∈ range (dofs k j), ∑ i_1 ∈ range (deg 0 i), (2 * ↑i_1 + 1) * av (U x_1 * P i_1) * (P i_1) (gx 0 i a) * x x_1 = ∑ x_1 ∈ range (deg 0 i), ∑ i_1 ∈ range (dofs k j), (2 * ↑x_1 + 1) * (x i_1 * av (U i_1 * P x_1)) * (P x_1) (gx 0 i a)
          rw [sum_comm]; /-> ⊢ ∑ y ∈ range (deg 0 i), ∑ x_1 ∈ range (dofs k j), (2 * ↑y + 1) * av (U x_1 * P y) * (P y) (gx 0 i a) * x x_1 = … -/ exact sum_congr rfl fun _ _ => sum_congr rfl fun _ _ => by ring
        --> ⊢ av ((∑ c ∈ range (dofs k j), x c • U c) * ∑ c ∈ range (dofs k j), x c • U c) = …
        · simp only [sum_mul_sum, map_sum, smul_mul_smul_comm, map_smul, smul_eq_mul]
          --> ⊢ ∑ x_1 ∈ range (dofs k j), ∑ x_2 ∈ range (dofs k j), x x_1 * x x_2 * av (U x_1 * U x_2) = …
          exact sum_congr rfl fun _ _ => sum_congr rfl fun _ _ => by ring)
      fun c d => by simp only [mul_comm (U c), mul_right_comm _ (pv 0 i (U c) _)]
    --> this : 0 ≤ ∑ c ∈ range (dofs k j), ∑ d ∈ range (dofs k j), modal (2 * k) j c d * (av (U c * U d) - ∑ a ∈ range (deg 0 i), gw 0 i a * pv 0 i (U c) a * pv 0 i (U d) a)
    simp only [mul_sub, sum_sub_distrib, sub_nonneg] at this
    --> this : ∑ x ∈ range (dofs k j), ∑ x_1 ∈ range (dofs k j), modal (2 * k) j x x_1 * ∑ a ∈ range (deg 0 i), gw 0 i a * pv 0 i (U x) a * pv 0 i (U x_1) a ≤ ∑ x ∈ range (dofs k j), ∑ x_1 ∈ range (dofs k j), modal (2 * k) j x x_1 * av (U x * U x_1)
    refine le_of_eq_of_le ?_ this
    --> ⊢ … = ∑ x ∈ range (dofs k j), ∑ x_1 ∈ range (dofs k j), modal (2 * k) j x x_1 * ∑ a ∈ range (deg 0 i), gw 0 i a * pv 0 i (U x) a * pv 0 i (U x_1) a
    simp only [Kin_eq k2 (hh.rowf 0 i _), u2, mul_sum, sum_comm (s := range (deg 0 i)) (t := range (dofs k j))]
    --> ⊢ ∑ x ∈ range (dofs k j), ∑ y ∈ range (dofs k j), ∑ x_1 ∈ range (deg 0 i), gw 0 i x_1 * (pv 0 i (U x) x_1 * modal (2 * k) j x y * pv 0 i (U y) x_1) = ∑ x ∈ range (dofs k j), ∑ x_1 ∈ range (dofs k j), ∑ i_1 ∈ range (deg 0 i), modal (2 * k) j x x_1 * (gw 0 i i_1 * pv 0 i (U x) i_1 * pv 0 i (U x_1) i_1)
    exact sum_congr rfl fun _ _ => sum_congr rfl fun _ _ => sum_congr rfl fun _ _ => by ring
  have h4 : av2 (Wc k i j z E * F * F) = av2 (V * F * F + baseline • (F * F)) := by
    congr 1; ext; simp [V, Wc]; /-> a✝ : ℝ × ℝ  ⊢ (Vgap z (place k i j a✝) - E) * F a✝ * F a✝ = (Vgap z (place k i j a✝) - (E + baseline)) * F a✝ * F a✝ + baseline * (F a✝ * F a✝) -/ ring
  rw [h4, map_add, map_smul, smul_eq_mul]
  --> ⊢ … ≤ … + (av2 (V * F * F) + baseline * av2 (F * F))
  linarith

end FEM
end
/-! # The discrete energy of an element is a sum over its lines -/
noncomputable section
namespace FEM
open Finset Numerics

structure ElementFacts : Prop where
  fits : ∀ k < 2, ∀ i < cells 0, ∀ j < cells k, misfit k (chg k i j 0) (chg k i j 1) (chg k i j 2) (level k i j) ≤ 0
  converts : ∀ f < 3, ∀ i < cells (f / 2), psd (dofs (f / 2) i) fun c d => conversion f i c d
  shares : ∀ k < 2, ∀ i < cells 0, ∀ j < cells k, (k = 0 ∧ i < j) ∨ ∀ b < deg k j, ∀ a < deg 0 i,
    share k i j b a + share (2 * k) j i a b ≤ budget k i j b a
  mirror : ∀ j < cells 1, ∀ b < deg 1 j, Numerics.sigma 1 0 j b = 0
  positive : ∀ b < maxP, ∀ f < 3, ∀ i < cells (f / 2), ∀ j < cells (f % 2),
    deg (f % 2) j ≤ b ∨ psd (dofs (f / 2) i) fun a c => lineMatrix f i j b a c

lemma tiny_pos : 0 < tiny := by unfold tiny half; /-> ⊢ 0 < (1 / 2) ^ size 5 -/ positivity

lemma sum_dofs (m i) {F : ℕ → ℝ} (h : ∀ c, deg m i + 2 ≤ c → F c = 0) :
    ∑ c ∈ range (dofs m i), F c = F 0 + F 1 + ∑ c ∈ range (deg m i), F (c + 2) := by
  rw [← sum_two, sum_extend (show deg m i + 2 ≤ dofs m i by simp [dofs]) fun c hc _ => h c hc]

/-- What the positivity of a line's matrix says about a function on that line. -/
theorem line_bound (M : MeshFacts) (E : ElementFacts) {φ m i j b} (hφ : φ < 3) (hd : φ / 2 = m) (hi : i < cells m)
    (hj : j < cells (φ % 2)) (hb : b < deg (φ % 2) j) {f g : C1} (h : MD (bend m i) f g) :
    0 ≤ Kin φ i f g + ∑ a ∈ range (deg m i), gw m i a * (2 * tau φ i j b a * pv m i f a * (pv m i g a / rad m i) +
        (share φ i j b a + tiny * tau φ i j b a ^ 2) * pv m i f a ^ 2) +
      (if φ = 0 then 1 else -1) / (2 * rad m i) * (Numerics.sigma φ (i + 1) j b * ((1 - bend m i * 1) * f 1) ^ 2 - Numerics.sigma φ i j b * ((1 - bend m i * (-1)) * f (-1)) ^ 2) := by
  have r0 := rad_pos M (by omega) hi
  --> r0 : 0 < rad m i
  have t0 := tiny_pos
  --> t0 : 0 < tiny
  obtain ⟨v, hv⟩ : ∃ v : ℕ → ℝ, ∀ a, v a = ∑ c ∈ range (dofs m i), toNodal m i a c * unk f c := ⟨_, fun _ => rfl⟩
  obtain ⟨d, hD⟩ : ∃ d : ℕ → ℝ, ∀ a, d a = ∑ c ∈ range (dofs m i), nodalDiff m i a c * v c := ⟨_, fun _ => rfl⟩
  have v0 : v 0 = f (-1) := by simp [hv, toNodal, kron, dofs]; /-> ⊢ unk f 0 = f (-1) -/ simp [unk]
  have v1 : v 1 = f 1 := by simp [hv, toNodal, kron, dofs]; /-> ⊢ unk f 1 = f 1 -/ simp [unk]
  have v2 {a} (ha : a < deg m i) : v (a + 2) = pv m i f a := by
    rw [hv, sum_dofs m i fun c hc => by rw [toNodal, if_pos (by omega), if_neg (by omega), zero_mul]]
    --> ⊢ toNodal m i (a + 2) 0 * unk f 0 + toNodal m i (a + 2) 1 * unk f 1 + ∑ c ∈ range (deg m i), toNodal m i (a + 2) (c + 2) * unk f (c + 2) = pv m i f a
    simp [toNodal, unk, pv, poly_apply, ha]
    --> ⊢ (∑ x ∈ range (deg m i), if x < deg m i then lv m i a x * c1 f x else 0) = ∑ n ∈ range (deg m i), c1 f n * (P n) (gx m i a)
    exact sum_congr rfl fun n hn => by rw [if_pos (mem_range.1 hn), lv_eq ha (by rw [mem_range] at hn; omega), mul_comm]
  have e1 := (Kin_eq (i := i) hd h).symm
  --> e1 : ∑ c ∈ range (dofs m i), ∑ d ∈ range (dofs m i), unk f c * modal φ i c d * unk f d = Kin φ i f g
  have e2 : ∑ c ∈ range (dofs m i), ∑ e ∈ range (dofs m i),
      unk f c * (∑ a ∈ range (dofs m i), toNodal m i a c * halfBack φ i e a) * unk f e =
      ∑ a ∈ range (dofs m i), v a * ∑ c ∈ range (dofs m i), nodal φ i a c * v c := by
    have (a : ℕ) : ∑ c ∈ range (dofs m i), nodal φ i a c * v c = ∑ e ∈ range (dofs m i), halfBack φ i e a * unk f e := by
      simp only [hv, halfBack, hd, mul_sum, sum_mul, mul_assoc]; /-> ⊢ ∑ x ∈ range (dofs m i), ∑ i_1 ∈ range (dofs m i), nodal φ i a x * (toNodal m i x i_1 * unk f i_1) = ∑ x ∈ range (dofs m i), ∑ x_1 ∈ range (dofs m i), nodal φ i a x_1 * (toNodal m i x_1 x * unk f x) -/ exact sum_comm
    simp only [this]
    --> ⊢ … = ∑ x ∈ range (dofs m i), v x * ∑ e ∈ range (dofs m i), halfBack φ i e x * unk f e
    simp only [hv, sum_mul_sum]
    --> ⊢ … = ∑ x ∈ range (dofs m i), ∑ i_1 ∈ range (dofs m i), ∑ j ∈ range (dofs m i), toNodal m i x i_1 * unk f i_1 * (halfBack φ i j x * unk f j)
    rw [eq_comm, sum_comm]
    --> ⊢ ∑ y ∈ range (dofs m i), ∑ x ∈ range (dofs m i), ∑ j ∈ range (dofs m i), toNodal m i x y * unk f y * (halfBack φ i j x * unk f j) = …
    refine sum_congr rfl fun c _ => ?_
    --> c : ℕ;  x✝ : c ∈ range (dofs m i)
    --> ⊢ ∑ x ∈ range (dofs m i), ∑ j ∈ range (dofs m i), toNodal m i x c * unk f c * (halfBack φ i j x * unk f j) = …
    rw [sum_comm]; simp only [mul_sum, sum_mul]
    --> ⊢ ∑ y ∈ range (dofs m i), ∑ x ∈ range (dofs m i), toNodal m i x c * unk f c * (halfBack φ i y x * unk f y) = ∑ x ∈ range (dofs m i), ∑ i_1 ∈ range (dofs m i), unk f c * (toNodal m i i_1 c * halfBack φ i x i_1) * unk f x
    exact sum_congr rfl fun _ _ => sum_congr rfl fun _ _ => by ring
  have e3 {a} (ha : a < deg m i) : ∑ c ∈ range (dofs m i), defect m i a c * unk f c = pv m i g a - d a := by
    simp only [defect, sub_mul, sum_sub_distrib]
    --> ⊢ ∑ x ∈ range (dofs m i), modalDiff m i a x * unk f x - ∑ x ∈ range (dofs m i), (∑ b ∈ range (dofs m i), nodalDiff m i a b * toNodal m i b x) * unk f x = pv m i g a - d a
    congr 1
    --> ⊢ ∑ x ∈ range (dofs m i), modalDiff m i a x * unk f x = pv m i g a
    · simp only [modalDiff, sum_mul, pv, poly_apply]
      --> ⊢ ∑ x ∈ range (dofs m i), ∑ i_1 ∈ range (deg m i), ↑(2 * i_1 + 1) * gradMoment m i x i_1 * lv m i a i_1 * unk f x = ∑ n ∈ range (deg m i), c1 g n * (P n) (gx m i a)
      rw [sum_comm]
      --> ⊢ ∑ y ∈ range (deg m i), ∑ x ∈ range (dofs m i), ↑(2 * y + 1) * gradMoment m i x y * lv m i a y * unk f x = …
      refine sum_congr rfl fun n hn => ?_
      --> n : ℕ;  hn : n ∈ range (deg m i)
      --> ⊢ ∑ x ∈ range (dofs m i), ↑(2 * n + 1) * gradMoment m i x n * lv m i a n * unk f x = c1 g n * (P n) (gx m i a)
      rw [mem_range] at hn
      --> hn : n < deg m i
      rw [c1, ← gradMoment_sum h hn.le, lv_eq ha (by omega), mul_sum, sum_mul]
      --> ⊢ ∑ x ∈ range (dofs m i), ↑(2 * n + 1) * gradMoment m i x n * (P n) (gx m i a) * unk f x = ∑ i_1 ∈ range (dofs m i), (2 * ↑n + 1) * (gradMoment m i i_1 n * unk f i_1) * (P n) (gx m i a)
      exact sum_congr rfl fun _ _ => by push_cast; /-> x✝ : x✝¹ ∈ range (dofs m i)  ⊢ (2 * ↑n + 1) * gradMoment m i x✝¹ n * (P n) (gx m i a) * unk f x✝¹ = (2 * ↑n + 1) * (gradMoment m i x✝¹ n * unk f x✝¹) * (P n) (gx m i a) -/ ring
    --> ⊢ ∑ x ∈ range (dofs m i), (∑ b ∈ range (dofs m i), nodalDiff m i a b * toNodal m i b x) * unk f x = d a
    · simp only [hD, hv, mul_sum, sum_mul, mul_assoc]; /-> ⊢ ∑ x ∈ range (dofs m i), ∑ x_1 ∈ range (dofs m i), nodalDiff m i a x_1 * (toNodal m i x_1 x * unk f x) = ∑ x ∈ range (dofs m i), ∑ i_1 ∈ range (dofs m i), nodalDiff m i a x * (toNodal m i x i_1 * unk f i_1) -/ exact sum_comm
  have h1 := E.converts φ hφ i (hd ▸ hi) (unk f)
  simp only [conversion, hd, mul_sub, sub_mul, sum_sub_distrib, e1, e2] at h1
  --> h1 : 0 ≤ Kin φ i f g - ∑ a ∈ range (dofs m i), v a * ∑ c ∈ range (dofs m i), nodal φ i a c * v c - ∑ x ∈ range (dofs m i), ∑ x_1 ∈ range (dofs m i), (unk f x * ∑ x_2 ∈ range (deg m i), defectWeight m i x_2 * defect m i x_2 x * defect m i x_2 x_1) * unk f x_1
  rw [form_gram] at h1
  --> h1 : 0 ≤ … - ∑ a ∈ range (deg m i), defectWeight m i a * (∑ c ∈ range (dofs m i), defect m i a c * unk f c) ^ 2
  have h2 := (E.positive b (hb.trans_le ((M.nodes _ (by omega)).2.2 j hj).2.2) φ hφ i (hd ▸ hi) j hj).resolve_left (by omega) v
  have e4 (a) (ha : a ∈ range (dofs m i)) : ∑ c ∈ range (dofs m i), v a * lineMatrix φ i j b a c * v c =
      v a * ∑ c ∈ range (dofs m i), nodal φ i a c * v c +
        ((if a < 2 ∨ deg m i + 2 ≤ a then 0 else 2 * tau φ i j b (a - 2) * gw m i (a - 2) / rad m i) * v a * d (a - 2) + onDiagonal φ i j b a * v a ^ 2) := by
    have off (c) : offDiagonal φ i j b a c =
        nodal φ i a c + (if a < 2 ∨ deg m i + 2 ≤ a then 0 else 2 * tau φ i j b (a - 2) * gw m i (a - 2) / rad m i) * nodalDiff m i (a - 2) c := by
      by_cases h0 : φ = 0
      --> h0 : φ = 0
      · simp [offDiagonal, h0, tau]
      --> h0 : ¬φ = 0
      · rw [offDiagonal, drift, show φ / 2 + 1 = φ by omega, hd]; /-> ⊢ (if φ = 0 ∨ a < 2 ∨ deg m i + 2 ≤ a then nodal φ i a c else nodal φ i a c + … * nodalDiff m i (a - 2) c) = nodal φ i a c + (if a < 2 ∨ deg m i + 2 ≤ a then 0 else 2 * tau φ i j b (a - 2) * gw m i (a - 2) / rad m i) * nodalDiff m i (a - 2) c -/ split_ifs <;> first | omega | ring
    rw [← (sum_ite_eq _ a fun _ => onDiagonal φ i j b a * v a ^ 2).trans (if_pos ha), hD]
    --> ⊢ … = … + (… * ∑ c ∈ range (dofs m i), nodalDiff m i (a - 2) c * v c + ∑ x ∈ range (dofs m i), if a = x then onDiagonal φ i j b a * v a ^ 2 else 0)
    simp only [mul_sum, ← sum_add_distrib]
    --> ⊢ … = ∑ x ∈ range (dofs m i), (v a * (nodal φ i a x * v x) + (… * (nodalDiff m i (a - 2) x * v x) + …))
    refine sum_congr rfl fun c _ => ?_
    --> c : ℕ;  x✝ : c ∈ range (dofs m i)
    --> ⊢ v a * lineMatrix φ i j b a c * v c = v a * (nodal φ i a c * v c) + (… * (nodalDiff m i (a - 2) c * v c) + if a = c then onDiagonal φ i j b a * v a ^ 2 else 0)
    rw [lineMatrix, show blur φ i j b c = 0 by simp [blur, nothing], add_zero, ite_self, off]
    --> ⊢ (v a * if a = c then nodal φ i a c + … * nodalDiff m i (a - 2) c + onDiagonal φ i j b a else nodal φ i a c + (if a < 2 ∨ deg m i + 2 ≤ a then 0 else 2 * tau φ i j b (a - 2) * gw m i (a - 2) / rad m i) * nodalDiff m i (a - 2) c) * v c = v a * (nodal φ i a c * v c) + ((if a < 2 ∨ deg m i + 2 ≤ a then 0 else 2 * tau φ i j b (a - 2) * gw m i (a - 2) / rad m i) * v a * (nodalDiff m i (a - 2) c * v c) + …)
    by_cases hc : a = c
    --> hc : a = c
    · simp only [hc, if_true]; /-> ⊢ v c * (nodal φ i c c + (if c < 2 ∨ deg m i + 2 ≤ c then 0 else 2 * tau φ i j b (c - 2) * gw m i (c - 2) / rad m i) * nodalDiff m i (c - 2) c + onDiagonal φ i j b c) * v c = v c * (nodal φ i c c * v c) + ((if c < 2 ∨ deg m i + 2 ≤ c then 0 else 2 * tau φ i j b (c - 2) * gw m i (c - 2) / rad m i) * v c * (nodalDiff m i (c - 2) c * v c) + onDiagonal φ i j b c * v c ^ 2) -/ ring
    --> hc : ¬a = c
    · simp only [hc, if_false]; /-> ⊢ v a * (nodal φ i a c + …) * v c = v a * (nodal φ i a c * v c) + (… + 0) -/ ring
  rw [hd, sum_congr rfl e4, sum_add_distrib, sum_dofs m i (F := fun a => _ * v a * d (a - 2) + _) fun c hc => by
    --> h2 : 0 ≤ ∑ x ∈ range (dofs m i), v x * ∑ c ∈ range (dofs m i), nodal φ i x c * v c + ∑ x ∈ range (dofs m i), ((if x < 2 ∨ deg m i + 2 ≤ x then 0 else 2 * tau φ i j b (x - 2) * gw m i (x - 2) / rad m i) * v x * d (x - 2) + onDiagonal φ i j b x * v x ^ 2)
    --> c : ℕ;  hc : deg m i + 2 ≤ c
    --> ⊢ (if c < 2 ∨ deg m i + 2 ≤ c then 0 else 2 * tau φ i j b (c - 2) * gw m i (c - 2) / rad m i) * v c * d (c - 2) + onDiagonal φ i j b c * v c ^ 2 = 0
    rw [if_pos (.inr hc), onDiagonal, hd, if_neg (by omega), if_neg (by omega)]; ring] at h2
  have h3 := sum_le_sum (s := range (deg m i))
    (f := fun a => (if a + 2 < 2 ∨ deg m i + 2 ≤ a + 2 then 0 else 2 * tau φ i j b (a + 2 - 2) * gw m i (a + 2 - 2) / rad m i) * v (a + 2) * d (a + 2 - 2) +
      onDiagonal φ i j b (a + 2) * v (a + 2) ^ 2)
    (g := fun a => defectWeight m i a * (∑ c ∈ range (dofs m i), defect m i a c * unk f c) ^ 2 +
      gw m i a * (2 * tau φ i j b a * pv m i f a * (pv m i g a / rad m i) + (share φ i j b a + tiny * tau φ i j b a ^ 2) * pv m i f a ^ 2))
    fun a ha => by
      --> a : ℕ;  ha : a ∈ range (deg m i)
      --> ⊢ (if a + 2 < 2 ∨ deg m i + 2 ≤ a + 2 then 0 else 2 * tau φ i j b (a + 2 - 2) * gw m i (a + 2 - 2) / rad m i) * v (a + 2) * d (a + 2 - 2) + onDiagonal φ i j b (a + 2) * v (a + 2) ^ 2 ≤ defectWeight m i a * (∑ c ∈ range (dofs m i), defect m i a c * unk f c) ^ 2 + …
      rw [mem_range] at ha
      --> ha : a < deg m i
      have := gw_nonneg m i a
      --> this : 0 ≤ gw m i a
      rw [e3 ha, v2 ha, onDiagonal, if_neg (by omega), if_neg (by omega), hd, if_pos (by omega), Nat.add_sub_cancel, defectWeight, ← sub_nonneg]
      --> ⊢ 0 ≤ gw m i a / (tiny * rad m i ^ 2) * (pv m i g a - d a) ^ 2 + … - (2 * tau φ i j b a * gw m i a / rad m i * pv m i f a * d a + gw m i a * share φ i j b a * pv m i f a ^ 2)
      exact le_of_le_of_eq (b := gw m i a * ((pv m i g a - d a) / rad m i + tiny * tau φ i j b a * pv m i f a) ^ 2 / tiny)
        (by positivity) (by field_simp; /-> ⊢ gw m i a * (pv m i g a - d a + rad m i * tiny * tau φ i j b a * pv m i f a) ^ 2 = gw m i a * ((pv m i g a - d a) ^ 2 + rad m i * tiny * pv m i f a * (pv m i g a * tau φ i j b a * 2 + rad m i * pv m i f a * …) - rad m i * tiny * pv m i f a * (d a * tau φ i j b a * 2 + rad m i * pv m i f a * share φ i j b a)) -/ ring)
  conv at h3 => rhs; rw [sum_add_distrib]
  have ends : onDiagonal φ i j b 0 * v 0 ^ 2 + onDiagonal φ i j b 1 * v 1 ^ 2 = (if φ = 0 then 1 else -1) / (2 * rad m i) *
      (Numerics.sigma φ (i + 1) j b * ((1 - bend m i * 1) * f 1) ^ 2 - Numerics.sigma φ i j b * ((1 - bend m i * (-1)) * f (-1)) ^ 2) := by
    simp only [onDiagonal, taper, v0, v1, hd, two_pos, one_lt_two, if_true, add_zero]; push_cast; /-> ⊢ (if φ = 0 then 1 else -1) * (2 * 0 - 1) * sigma φ i j b * (1 - bend m i * (2 * 0 - 1)) ^ 2 / (2 * rad m i) * f (-1) ^ 2 + (if φ = 0 then 1 else -1) * (2 * 1 - 1) * sigma φ (i + 1) j b * (1 - bend m i * (2 * 1 - 1)) ^ 2 / (2 * rad m i) * f 1 ^ 2 = … -/ ring
  rw [if_pos (.inl two_pos), if_pos (.inl one_lt_two)] at h2
  --> h2 : 0 ≤ ∑ x ∈ range (dofs m i), v x * ∑ c ∈ range (dofs m i), nodal φ i x c * v c + (0 * v 0 * d (0 - 2) + onDiagonal φ i j b 0 * v 0 ^ 2 + (0 * v 1 * d (1 - 2) + onDiagonal φ i j b 1 * v 1 ^ 2) + ∑ c ∈ range (deg m i), ((if c + 2 < 2 ∨ deg m i + 2 ≤ c + 2 then 0 else 2 * tau φ i j b (c + 2 - 2) * gw m i (c + 2 - 2) / rad m i) * v (c + 2) * d (c + 2 - 2) + onDiagonal φ i j b (c + 2) * v (c + 2) ^ 2))
  linarith

lemma cell_integral (M : MeshFacts) {k i j} (hk : k < 2) (hi : i < cells 0) (hj : j < cells k) {G : ℝ × ℝ → ℝ} (hG : Continuous G) :
    ∫ p in rect (node 0 i) (node 0 (i + 1)) (node k j) (node k (j + 1)), G p = 4 * rad 0 i * rad k j *
      av2 ⟨fun p => rinv (1 - bend 0 i * p.1) ^ 2 * (rinv (1 - bend k j * p.2) ^ 2 * G (place k i j p)), by fun_prop⟩ := by
  have sub {m i} (hm : m < 2) (hi : i < cells m) {g : ℝ → ℝ} (hg : Continuous g) :
      ∫ x in node m i..node m (i + 1), g x = rad m i * ∫ x in (-1:ℝ)..1, rinv (1 - bend m i * x) ^ 2 * g (chart m i x) := by
    rw [← (chart_ends M hm hi).1, ← (chart_ends M hm hi).2, ← intervalIntegral.integral_comp_mul_deriv
      (fun x hx => chart_deriv M hm hi (abs_le.2 (by simpa using hx))) (Continuous.continuousOn (by fun_prop)) hg,
      ← intervalIntegral.integral_const_mul]
    --> ⊢ ∫ (x : ℝ) in -1..1, (g ∘ chart m i) x * (rad m i * rinv (1 - bend m i * x) ^ 2) = ∫ (x : ℝ) in -1..1, rad m i * (rinv (1 - bend m i * x) ^ 2 * g (chart m i x))
    congr 1; ext x; simp only [Function.comp]; /-> x : ℝ  ⊢ g (chart m i x) * … = … -/ ring
  rw [integral_rect hG ((M.nodes 0 two_pos).2.2 i hi).1.le ((M.nodes k hk).2.2 j hj).1.le, av2_iter,
    sub two_pos hi (intervalIntegral.continuous_parametric_intervalIntegral_of_continuous' (f := fun x y => G (x, y)) hG _ _)]
  --> ⊢ rad 0 i * ∫ (x : ℝ) in -1..1, rinv (1 - bend 0 i * x) ^ 2 * ∫ (t : ℝ) in node k j..node k (j + 1), G (chart 0 i x, t) = 4 * rad 0 i * rad k j * ((∫ (x : ℝ) (y : ℝ) in -1..1, … (x, y)) / 4)
  simp only [fun x => sub hk hj (g := fun y => G (x, y)) (by fun_prop), mul_left_comm _ (rad k j), intervalIntegral.integral_const_mul,
    ContinuousMap.coe_mk, place]
  --> ⊢ rad k j * (rad 0 i * ∫ (x : ℝ) in -1..1, rinv (1 - bend 0 i * x) ^ 2 * ∫ (x_1 : ℝ) in -1..1, rinv (1 - bend k j * x_1) ^ 2 * G (chart 0 i x, chart k j x_1)) = 4 * rad 0 i * rad k j * ((∫ (x : ℝ) in -1..1, rinv (1 - bend 0 i * x) ^ 2 * ∫ (x_1 : ℝ) in -1..1, rinv (1 - bend k j * x_1) ^ 2 * G (chart 0 i x, chart k j x_1)) / 4)
  ring

/-- A function on a cell, and its two derivatives, on the reference square. -/
structure Pulled (k i j : ℕ) (f : ℝ × ℝ → ℝ) (F G H : C2) : Prop where
  val : ∀ x y, |x| ≤ 1 → |y| ≤ 1 → f (place k i j (x, y)) = (1 - bend k j * y) * ((1 - bend 0 i * x) * F (x, y))
  dx : DX (bend 0 i) F G
  dy : DX (bend k j) (sw F) (sw H)

section
variable (M : MeshFacts) {k i j : ℕ} (hk : k < 2) (hi : i < cells 0) (hj : j < cells k) {f : ℝ × ℝ → ℝ} (hf : ContDiff ℝ 1 f)
include M hk hi hj hf

lemma pulled_derivs (x y : ℝ) :
    (|x| ≤ 1 → HasDerivAt (fun x => f (place k i j (x, y))) (rad 0 i * rinv (1 - bend 0 i * x) ^ 2 * fderiv ℝ f (place k i j (x, y)) (1, 0)) x) ∧
    (|y| ≤ 1 → HasDerivAt (fun y => f (place k i j (x, y))) (rad k j * rinv (1 - bend k j * y) ^ 2 * fderiv ℝ f (place k i j (x, y)) (0, 1)) y) := by
  have d := (hf.differentiable one_ne_zero (place k i j (x, y))).hasFDerivAt
  --> d : HasFDerivAt f (fderiv ℝ f (place k i j (x, y))) (place k i j (x, y))
  constructor <;> intro h
  --> h : |x| ≤ 1
  --> ⊢ HasDerivAt (fun x => f (place k i j (x, y))) (rad 0 i * rinv (1 - bend 0 i * x) ^ 2 * (fderiv ℝ f (place k i j (x, y))) (1, 0)) x
  · refine (d.comp_hasDerivAt x ((chart_deriv M two_pos hi h).prodMk (hasDerivAt_const x (chart k j y)))).congr_deriv ?_
    --> ⊢ (fderiv ℝ f (place k i j (x, y))) (…, 0) = rad 0 i * rinv (1 - bend 0 i * x) ^ 2 * …
    rw [← smul_eq_mul _ (fderiv ℝ f _ _), ← map_smul]; /-> ⊢ … = (fderiv ℝ f (place k i j (x, y))) ((rad 0 i * rinv (1 - bend 0 i * x) ^ 2) • (1, 0)) -/ simp
  --> h : |y| ≤ 1
  --> ⊢ HasDerivAt (fun y => f (place k i j (x, y))) (rad k j * rinv (1 - bend k j * y) ^ 2 * (fderiv ℝ f (place k i j (x, y))) (0, 1)) y
  · refine (d.comp_hasDerivAt y ((hasDerivAt_const y (chart 0 i x)).prodMk (chart_deriv M hk hj h))).congr_deriv ?_
    --> ⊢ (fderiv ℝ f (place k i j (x, y))) (0, …) = rad k j * rinv (1 - bend k j * y) ^ 2 * …
    rw [← smul_eq_mul _ (fderiv ℝ f _ _), ← map_smul]; /-> ⊢ … = (fderiv ℝ f (place k i j (x, y))) ((rad k j * rinv (1 - bend k j * y) ^ 2) • (0, 1)) -/ simp

lemma exists_pulled : ∃ F G H, Pulled k i j f F G H := by
  have := hf.continuous
  --> this : Continuous f
  have := hf.continuous_fderiv one_ne_zero
  --> this : Continuous (fderiv ℝ f)
  have inv {y : ℝ} (h : 1 / 4 < y) : y * rinv y = 1 := by rw [rinv_eq h, mul_inv_cancel₀ (by linarith)]
  let pull (g : ℝ × ℝ → ℝ) (hg : Continuous g) : C2 :=
    ⟨fun p => rinv (1 - bend 0 i * p.1) * rinv (1 - bend k j * p.2) * g (place k i j p), by fun_prop⟩
  refine ⟨pull f hf.continuous, pull (fun p => rad 0 i * fderiv ℝ f p (1, 0)) (by fun_prop), pull (fun p => rad k j * fderiv ℝ f p (0, 1)) (by fun_prop),
    fun x y hx hy => ?_,
    fun y x hx => ⟨_, (((pulled_derivs M hk hi hj hf x y).1 hx).const_mul (rinv (1 - bend k j * y))).congr_of_eventuallyEq
      ((om_near M two_pos hi hx).mono fun z hz => ?_), ?_⟩,
    fun x y hy => ⟨_, (((pulled_derivs M hk hi hj hf x y).2 hy).const_mul (rinv (1 - bend 0 i * x))).congr_of_eventuallyEq
      ((om_near M hk hj hy).mono fun z hz => ?_), ?_⟩⟩ <;> simp only [pull, sw_apply, Prod.swap, ContinuousMap.coe_mk]
  --> x y : ℝ;  hx : |x| ≤ 1;  hy : |y| ≤ 1
  --> ⊢ f (place k i j (x, y)) = (1 - bend k j * y) * ((1 - bend 0 i * x) * (rinv (1 - bend 0 i * x) * rinv (1 - bend k j * y) * f (place k i j (x, y))))
  · linear_combination -f (place k i j (x, y)) * (inv (om_gt M hk hj hy) + (1 - bend k j * y) * rinv (1 - bend k j * y) * inv (om_gt M two_pos hi hx))
  --> y x : ℝ;  hx : |x| ≤ 1;  z : ℝ;  hz : 1 / 4 < 1 - bend 0 i * z
  --> ⊢ (1 - bend 0 i * z) * (rinv (1 - bend 0 i * z) * rinv (1 - bend k j * y) * f (place k i j (z, y))) = rinv (1 - bend k j * y) * f (place k i j (z, y))
  · linear_combination rinv (1 - bend k j * y) * f (place k i j (z, y)) * inv hz
  --> y x : ℝ;  hx : |x| ≤ 1
  --> ⊢ rinv (1 - bend 0 i * x) * rinv (1 - bend k j * y) * (rad 0 i * (fderiv ℝ f (place k i j (x, y))) (1, 0)) = (1 - bend 0 i * x) * (rinv (1 - bend k j * y) * (rad 0 i * rinv (1 - bend 0 i * x) ^ 2 * (fderiv ℝ f (place k i j (x, y))) (1, 0)))
  · linear_combination -rinv (1 - bend 0 i * x) * rinv (1 - bend k j * y) * rad 0 i * fderiv ℝ f (place k i j (x, y)) (1, 0) * inv (om_gt M two_pos hi hx)
  --> x y : ℝ;  hy : |y| ≤ 1;  z : ℝ;  hz : 1 / 4 < 1 - bend k j * z
  --> ⊢ (1 - bend k j * z) * (rinv (1 - bend 0 i * x) * rinv (1 - bend k j * z) * f (place k i j (x, z))) = rinv (1 - bend 0 i * x) * f (place k i j (x, z))
  · linear_combination rinv (1 - bend 0 i * x) * f (place k i j (x, z)) * inv hz
  --> x y : ℝ;  hy : |y| ≤ 1
  --> ⊢ rinv (1 - bend 0 i * x) * rinv (1 - bend k j * y) * (rad k j * (fderiv ℝ f (place k i j (x, y))) (0, 1)) = (1 - bend k j * y) * (rinv (1 - bend 0 i * x) * (rad k j * rinv (1 - bend k j * y) ^ 2 * (fderiv ℝ f (place k i j (x, y))) (0, 1)))
  · linear_combination -rinv (1 - bend 0 i * x) * rinv (1 - bend k j * y) * rad k j * fderiv ℝ f (place k i j (x, y)) (0, 1) * inv (om_gt M hk hj hy)

lemma cell_energy (z E) {F G H} (h : Pulled k i j f F G H) (T : C2)
    (hT : ∀ p, T p = ((G p / rad 0 i) ^ 2 + (H p / rad k j - k * (G p / rad 0 i)) ^ 2) / 2) :
    ∫ p in rect (node 0 i) (node 0 (i + 1)) (node k j) (node k (j + 1)), dens k z E f p =
      4 * rad 0 i * rad k j * (av2 T + av2 (Wc k i j z E * F * F)) := by
  have r0 := rad_pos M two_pos hi
  --> r0 : 0 < rad 0 i
  have r1 := rad_pos M hk hj
  --> r1 : 0 < rad k j
  have congr {A B : C2} (h : ∀ x y, |x| ≤ 1 → |y| ≤ 1 → A (x, y) = B (x, y)) : av2 A = av2 B :=
    (av2_mono fun x y hx hy => (h x y hx hy).le).antisymm (av2_mono fun x y hx hy => (h x y hx hy).ge)
  have unique {u v : ℝ → ℝ} {a b x} (hx : |x| ≤ 1) (hu : HasDerivAt u a x) (hv : HasDerivAt v b x) (h : ∀ x, |x| ≤ 1 → u x = v x) : a = b :=
    (uniqueDiffOn_Icc (show (-1:ℝ) < 1 by norm_num) x (abs_le.1 hx)).eq_deriv _ hu.hasDerivWithinAt
      (hv.hasDerivWithinAt.congr (fun y hy => h y (abs_le.2 hy)) (h x hx))
  rw [cell_integral M hk hi hj (dens_continuous _ _ _ hf), ← map_add]
  --> ⊢ 4 * rad 0 i * rad k j * av2 { toFun := fun p => rinv (1 - bend 0 i * p.1) ^ 2 * (rinv (1 - bend k j * p.2) ^ 2 * dens k z E f (place k i j p)), continuous_toFun := ⋯ } = 4 * rad 0 i * rad k j * av2 (T + Wc k i j z E * F * F)
  refine congrArg _ (congr fun x y hx hy => ?_)
  --> x y : ℝ;  hx : |x| ≤ 1;  hy : |y| ≤ 1  ⊢ … (x, y) = (T + Wc k i j z E * F * F) (x, y)
  obtain ⟨d1, a1, a2⟩ := h.dx y x hx
  --> d1 : ℝ;  a1 : HasDerivAt (fun x => (1 - bend 0 i * x) * F (x, y)) d1 x
  --> a2 : G (x, y) = (1 - bend 0 i * x) * d1
  obtain ⟨d2, b1, b2⟩ := h.dy x y hy
  --> d2 : ℝ;  b1 : HasDerivAt (fun x_1 => (1 - bend k j * x_1) * (sw F) (x_1, x)) d2 y
  --> b2 : (sw H) (y, x) = (1 - bend k j * y) * d2
  have g1 := unique hx ((pulled_derivs M hk hi hj hf x y).1 hx) (a1.const_mul (1 - bend k j * y)) fun x hx => h.val x y hx hy
  --> g1 : rad 0 i * rinv (1 - bend 0 i * x) ^ 2 * (fderiv ℝ f (place k i j (x, y))) (1, 0) = (1 - bend k j * y) * d1
  have g2 := unique hy ((pulled_derivs M hk hi hj hf x y).2 hy) (b1.const_mul (1 - bend 0 i * x)) fun y hy =>
    (h.val x y hx hy).trans (mul_left_comm ..)
  --> g2 : rad k j * rinv (1 - bend k j * y) ^ 2 * (fderiv ℝ f (place k i j (x, y))) (0, 1) = (1 - bend 0 i * x) * d2
  have o0 := om_pos M two_pos hi hx
  --> o0 : 0 < 1 - bend 0 i * x
  have o1 := om_pos M hk hj hy
  --> o1 : 0 < 1 - bend k j * y
  change H (x, y) = _ at b2
  --> b2 : H (x, y) = (1 - bend k j * y) * d2
  simp only [ContinuousMap.coe_mk, ContinuousMap.add_apply, ContinuousMap.mul_apply, hT, Wc, dens, a2, b2, h.val x y hx hy,
    rinv_eq (om_gt M two_pos hi hx), rinv_eq (om_gt M hk hj hy)] at g1 g2 ⊢
  --> g1 : rad 0 i * (1 - bend 0 i * x)⁻¹ ^ 2 * (fderiv ℝ f (place k i j (x, y))) (1, 0) = (1 - bend k j * y) * d1
  --> g2 : rad k j * (1 - bend k j * y)⁻¹ ^ 2 * (fderiv ℝ f (place k i j (x, y))) (0, 1) = (1 - bend 0 i * x) * d2
  --> ⊢ (long)
  generalize 1 - bend 0 i * x = u, 1 - bend k j * y = v at g1 g2 o0 o1
  --> u v : ℝ;  g1 : rad 0 i * u⁻¹ ^ 2 * (fderiv ℝ f (place k i j (x, y))) (1, 0) = v * d1
  --> g2 : rad k j * v⁻¹ ^ 2 * (fderiv ℝ f (place k i j (x, y))) (0, 1) = u * d2;  o0 : 0 < u;  o1 : 0 < v
  --> ⊢ u⁻¹ ^ 2 * (v⁻¹ ^ 2 * (((fderiv ℝ f (place k i j (x, y))) (1, 0) ^ 2 + ((fderiv ℝ f (place k i j (x, y))) (0, 1) - ↑k * (fderiv ℝ f (place k i j (x, y))) (1, 0)) ^ 2) / 2 + (Vgap z (place k i j (x, y)) - E) * (v * (u * F (x, y))) ^ 2)) = ((u * d1 / rad 0 i) ^ 2 + (v * d2 / rad k j - ↑k * (u * d1 / rad 0 i)) ^ 2) / 2 + (Vgap z (place k i j (x, y)) - E) * F (x, y) * F (x, y)
  rw [eq_div_of_mul_eq (by positivity) ((mul_comm ..).trans g1), eq_div_of_mul_eq (by positivity) ((mul_comm ..).trans g2)]
  --> ⊢ u⁻¹ ^ 2 * (v⁻¹ ^ 2 * (((v * d1 / (rad 0 i * u⁻¹ ^ 2)) ^ 2 + (u * d2 / (rad k j * v⁻¹ ^ 2) - ↑k * (v * d1 / (rad 0 i * u⁻¹ ^ 2))) ^ 2) / 2 + …)) = …
  field_simp

end

/-- A quadratic form in the moments on an edge, which is added on one side and subtracted on the other. -/
abbrev Edge := (ℝ → ℝ) → ℝ

def edge (f i j : ℕ) : Edge := fun u =>
  (1 - bend (f % 2) j ^ 2) * ∑ b ∈ range (deg (f % 2) j), gw (f % 2) j b * (Numerics.sigma f i j b * poly (deg (f % 2) j) (fun l => (2 * l + 1) *
    ((∫ y in (-1:ℝ)..1, u ((y - bend (f % 2) j) / (1 - bend (f % 2) j * y)) / (1 - bend (f % 2) j * y) * P l y) / 2)) (gx (f % 2) j b) ^ 2)

def onEdge (g : Edge) (a b : ℝ) (φ : ℝ → ℝ) : ℝ := (b - a) * g fun y => φ ((a + b) / 2 + (b - a) / 2 * y)

lemma edge_free {f i j} (h : ∀ b < deg (f % 2) j, Numerics.sigma f i j b = 0) : edge f i j = 0 :=
  funext fun _ => mul_eq_zero_of_right _ <| sum_eq_zero fun b hb => by rw [h b (mem_range.1 hb), zero_mul, mul_zero]

lemma edge_axis : edge 2 0 = edge 0 0 := by ext; /-> x✝¹ : ℕ;  x✝ : ℝ → ℝ  ⊢ edge 2 0 x✝¹ x✝ = edge 0 0 x✝¹ x✝ -/ simp [edge, Numerics.sigma]

/-- The inequality on the cell `[a, b] × [c, d]`, whose left, right, lower and upper edges are `l, r, u, v`. -/
def CellBound (k : ℕ) (z : ℕ → ℝ) (E a b c d : ℝ) (l r u v : Edge) : Prop :=
  ∀ f : ℝ × ℝ → ℝ, ContDiff ℝ 1 f → 0 ≤ (∫ p in rect a b c d, dens k z E f p) + (1 - 2 * k) *
    (onEdge r c d (fun t => f (b, t)) - onEdge l c d (fun t => f (a, t)) +
      (onEdge v a b (fun s => f (s, d)) - onEdge u a b (fun s => f (s, c))))

theorem element_bound (M : MeshFacts) (E : ElementFacts) {k i j} (hk : k < 2) (hi : i < cells 0) (hj : j < cells k)
    (hij : ¬(k = 0 ∧ i < j)) : CellBound k (chg k i j) (level k i j) (node 0 i) (node 0 (i + 1)) (node k j) (node k (j + 1))
      (edge k i j) (edge k (i + 1) j) (edge (2 * k) j i) (edge (2 * k) (j + 1) i) := by
  intro f hf
  --> f : ℝ × ℝ → ℝ;  hf : ContDiff ℝ 1 f  ⊢ (long)
  have r0 := rad_pos M two_pos hi
  --> r0 : 0 < rad 0 i  ⊢ (long)
  have r1 := rad_pos M hk hj
  --> r1 : 0 < rad k j  ⊢ (long)
  have k1 : k % 2 = k := by omega
  have k2 : 2 * k % 2 = 0 := by omega
  obtain ⟨F, G, H, h⟩ := exists_pulled M hk hi hj hf
  --> F G H : C2;  h : Pulled k i j f F G H  ⊢ (long)
  obtain ⟨X, hX⟩ : ∃ X, X = (7 / 5 / rad 0 i) • G - (1 / rad k j) • H := ⟨_, rfl⟩
  rw [cell_energy M hk hi hj hf _ _ h (stiff k i • (G * G) + stiff (2 * k) j • (H * H) + (k * (5 / 14) : ℝ) • (X * X))
    fun p => by interval_cases k <;> simp [hX, stiff, part] <;> ring]
  have flip (F a b) : pv k j (rowf 0 i (sw F) a) b = pv 0 i (rowf k j F b) a := by
    simp only [pv, poly_apply, c1_rowf, c1_cy_sw, sum_mul]
    --> ⊢ ∑ x ∈ range (deg k j), ∑ i_1 ∈ range (deg 0 i), c1 (cy F x) i_1 * (P i_1) (gx 0 i a) * (P x) (gx k j b) = ∑ x ∈ range (deg 0 i), ∑ i_1 ∈ range (deg k j), c1 (cy F i_1) x * (P i_1) (gx k j b) * (P x) (gx 0 i a)
    rw [sum_comm]; /-> ⊢ ∑ y ∈ range (deg 0 i), ∑ x ∈ range (deg k j), c1 (cy F x) y * (P y) (gx 0 i a) * (P x) (gx k j b) = … -/ exact sum_congr rfl fun _ _ => sum_congr rfl fun _ _ => by ring
  have h1 := square_bound M hk hi hj (E.fits k hk i hi j hj) h.dx h.dy
  have h2 : ∑ b ∈ range (deg k j), gw k j b * ∑ a ∈ range (deg 0 i), gw 0 i a * pv 0 i (rowf k j X b) a ^ 2 ≤ av2 (X * X) :=
    le_trans (sum_le_sum fun b _ => mul_le_mul_of_nonneg_left ((quad_square M two_pos hi _).1.trans (bessel (rowf k j X b) _))
      (gw_nonneg ..)) (rows_le M hk hj X)
  have rows := sum_nonneg (s := range (deg k j)) fun b hb => mul_nonneg (gw_nonneg k j b)
    (line_bound M E (φ := k) (j := j) (b := b) (by omega) (by omega) hi (by rwa [k1]) (by rwa [k1, ← mem_range]) (h.dx.rowf k j b))
  have cols := sum_nonneg (s := range (deg 0 i)) fun a ha => mul_nonneg (gw_nonneg 0 i a)
    (line_bound M E (φ := 2 * k) (j := i) (b := a) (by omega) (by omega) hj (by rwa [k2]) (by rwa [k2, ← mem_range]) (h.dy.rowf 0 i a))
  have nodes (b) (hb : b ∈ range (deg k j)) (a) (ha : a ∈ range (deg 0 i)) :
      (2 * tau k i j b a * pv 0 i (rowf k j F b) a * (pv 0 i (rowf k j G b) a / rad 0 i) +
        (share k i j b a + tiny * tau k i j b a ^ 2) * pv 0 i (rowf k j F b) a ^ 2) +
      (2 * tau (2 * k) j i a b * pv 0 i (rowf k j F b) a * (pv 0 i (rowf k j H b) a / rad k j) +
        (share (2 * k) j i a b + tiny * tau (2 * k) j i a b ^ 2) * pv 0 i (rowf k j F b) a ^ 2) ≤
      k * (5 / 14) * pv 0 i (rowf k j X b) a ^ 2 + (pointPotential k i j b a (chg k i j 0) (chg k i j 1) (chg k i j 2) -
        level k i j - 2 * baseline) * pv 0 i (rowf k j F b) a ^ 2 := by
    have e : pv 0 i (rowf k j X b) a = 7 / 5 * (pv 0 i (rowf k j G b) a / rad 0 i) - pv 0 i (rowf k j H b) a / rad k j := by
      simp only [pv, poly_apply, c1_rowf, sum_mul, sum_div, mul_sum, ← sum_sub_distrib]
      --> ⊢ ∑ x ∈ range (deg 0 i), ∑ i_1 ∈ range (deg k j), c1 (cy X i_1) x * (P i_1) (gx k j b) * (P x) (gx 0 i a) = ∑ x ∈ range (deg 0 i), ∑ x_1 ∈ range (deg k j), (7 / 5 * (c1 (cy G x_1) x * (P x_1) (gx k j b) * (P x) (gx 0 i a) / rad 0 i) - c1 (cy H x_1) x * (P x_1) (gx k j b) * (P x) (gx 0 i a) / rad k j)
      refine sum_congr rfl fun _ _ => sum_congr rfl fun _ _ => ?_
      --> x✝² : x✝³ ∈ range (deg 0 i);  x✝ : x✝¹ ∈ range (deg k j)
      --> ⊢ c1 (cy X x✝¹) x✝³ * (P x✝¹) (gx k j b) * (P x✝³) (gx 0 i a) = 7 / 5 * (c1 (cy G x✝¹) x✝³ * (P x✝¹) (gx k j b) * (P x✝³) (gx 0 i a) / rad 0 i) - c1 (cy H x✝¹) x✝³ * (P x✝¹) (gx k j b) * (P x✝³) (gx 0 i a) / rad k j
      simp only [c1, av_cy, hX, sub_mul, smul_mul_assoc, map_sub, map_smul, smul_eq_mul]; ring
    have := (E.shares k hk i hi j hj).resolve_left hij b (mem_range.1 hb) a (mem_range.1 ha)
    --> this : share k i j b a + share (2 * k) j i a b ≤ budget k i j b a
    have t1 : tau (2 * k) j i a b = -5 * tau k i j b a / 7 := by interval_cases k <;> simp [tau]
    have t2 : (k:ℝ) = 0 ∧ tau k i j b a = 0 ∨ (k:ℝ) = 1 := by interval_cases k <;> simp [tau]
    rw [budget] at this
    --> this : … ≤ pointPotential k i j b a (chg k i j 0) (chg k i j 1) (chg k i j 2) - level k i j - 2 * baseline - (10 / 7 + 2 * tiny) * tau k i j b a ^ 2
    rw [e, t1]
    --> ⊢ … + (2 * (-5 * tau k i j b a / 7) * pv 0 i (rowf k j F b) a * (pv 0 i (rowf k j H b) a / rad k j) + (share (2 * k) j i a b + tiny * (-5 * tau k i j b a / 7) ^ 2) * pv 0 i (rowf k j F b) a ^ 2) ≤ ↑k * (5 / 14) * (7 / 5 * (pv 0 i (rowf k j G b) a / rad 0 i) - pv 0 i (rowf k j H b) a / rad k j) ^ 2 + …
    generalize pv 0 i (rowf k j G b) a / rad 0 i = g, pv 0 i (rowf k j H b) a / rad k j = h, pv 0 i (rowf k j F b) a = v
    --> g h v : ℝ
    --> ⊢ 2 * tau k i j b a * v * g + … * v ^ 2 + (2 * (-5 * tau k i j b a / 7) * v * h + … * v ^ 2) ≤ ↑k * (5 / 14) * (7 / 5 * g - h) ^ 2 + … * v ^ 2
    generalize tau k i j b a = t at this t2
    --> t : ℝ;  this : … ≤ … - (10 / 7 + 2 * tiny) * t ^ 2;  t2 : ↑k = 0 ∧ t = 0 ∨ ↑k = 1
    --> ⊢ 2 * t * v * g + (share k i j b a + tiny * t ^ 2) * v ^ 2 + (2 * (-5 * t / 7) * v * h + (share (2 * k) j i a b + tiny * (-5 * t / 7) ^ 2) * v ^ 2) ≤ …
    have := mul_le_mul_of_nonneg_right this (sq_nonneg v)
    --> this : (share k i j b a + share (2 * k) j i a b) * v ^ 2 ≤ (… - (10 / 7 + 2 * tiny) * t ^ 2) * v ^ 2
    rcases t2 with ⟨t2, rfl⟩ | t2 <;> rw [t2]
    --> t2 : ↑k = 0
    --> this✝ : share k i j b a + share (2 * k) j i a b ≤ pointPotential k i j b a (chg k i j 0) (chg k i j 1) (chg k i j 2) - level k i j - 2 * baseline - (10 / 7 + 2 * tiny) * 0 ^ 2
    --> this : … ≤ (… - (10 / 7 + 2 * tiny) * 0 ^ 2) * v ^ 2
    --> ⊢ 2 * 0 * v * g + (share k i j b a + tiny * 0 ^ 2) * v ^ 2 + (2 * (-5 * 0 / 7) * v * h + (share (2 * k) j i a b + tiny * (-5 * 0 / 7) ^ 2) * v ^ 2) ≤ 0 * (5 / 14) * (7 / 5 * g - h) ^ 2 + …
    · linarith only [this]
    --> t2 : ↑k = 1  ⊢ … ≤ 1 * (5 / 14) * (7 / 5 * g - h) ^ 2 + …
    · linarith only [this, sq_nonneg (7 / 5 * g - h - 2 * t * v), mul_nonneg tiny_pos.le (sq_nonneg (t * v))]
  have h3 := sum_le_sum fun b hb => mul_le_mul_of_nonneg_left
    (sum_le_sum fun a ha => mul_le_mul_of_nonneg_left (nodes b hb a ha) (gw_nonneg 0 i a)) (gw_nonneg k j b)
  have split (m i) (A B : ℕ → ℝ) : ∑ a ∈ range (deg m i), gw m i a * (A a + B a) =
    ∑ a ∈ range (deg m i), gw m i a * A a + ∑ a ∈ range (deg m i), gw m i a * B a := by simp only [mul_add, sum_add_distrib]
  have scale (m i) (c : ℝ) (A : ℕ → ℝ) : ∑ a ∈ range (deg m i), gw m i a * (c * A a) = c * ∑ a ∈ range (deg m i), gw m i a * A a := by
    simp only [mul_sum, mul_left_comm]
  have turn (A : ℕ → ℕ → ℝ) : ∑ a ∈ range (deg 0 i), gw 0 i a * ∑ b ∈ range (deg k j), gw k j b * A a b =
      ∑ b ∈ range (deg k j), gw k j b * ∑ a ∈ range (deg 0 i), gw 0 i a * A a b := by
    simp only [mul_sum]; rw [sum_comm]; /-> ⊢ ∑ y ∈ range (deg k j), ∑ x ∈ range (deg 0 i), gw 0 i x * (gw k j y * A x y) = ∑ x ∈ range (deg k j), ∑ i_1 ∈ range (deg 0 i), gw k j x * (gw 0 i i_1 * A i_1 x) -/ simp only [mul_left_comm]
  simp only [flip] at cols
  rw [split, split, scale] at rows cols
  rw [turn] at cols
  simp only [split, scale _ _ (k * (5 / 14))] at rows cols h3
  have e1 (φ n) {m l} (hm : m < 2) (hl : l < cells m) (hφ : φ % 2 = m) (F : C2) (x c : ℝ) (u : ℝ → ℝ)
      (hu : ∀ y, |y| ≤ 1 → u (chart m l y) = (1 - bend m l * y) * (c * F (x, y))) : onEdge (edge φ n l) (node m l) (node m (l + 1)) u =
        2 * rad m l * ∑ b ∈ range (deg m l), gw m l b * (Numerics.sigma φ n l b * (c * rowf m l F b x) ^ 2) := by
    simp only [onEdge, edge, hφ]
    --> ⊢ (node m (l + 1) - node m l) * ((1 - bend m l ^ 2) * ∑ x ∈ range (deg m l), gw m l x * (sigma φ n l x * (poly (deg m l) fun l_1 => (2 * ↑l_1 + 1) * ((∫ (y : ℝ) in -1..1, u ((node m l + node m (l + 1)) / 2 + (node m (l + 1) - node m l) / 2 * ((y - bend m l) / (1 - bend m l * y))) / (1 - bend m l * y) * (P l_1) y) / 2)) (gx m l x) ^ 2)) = …
    rw [← mul_assoc]
    --> ⊢ (node m (l + 1) - node m l) * (1 - bend m l ^ 2) * … = …
    refine congrArg₂ _ (by rw [rad]; ring) (sum_congr rfl fun b _ => ?_)
    --> b : ℕ;  x✝ : b ∈ range (deg m l)  ⊢ gw m l b * (sigma φ n l b * … (gx m l b) ^ 2) = …
    congr 3
    --> ⊢ … = c * (rowf m l F b) x
    simp only [rowf_apply, pv, poly_apply, c1, av_def, mul_sum]
    --> ⊢ ∑ n ∈ range (deg m l), (2 * ↑n + 1) * ((∫ (y : ℝ) in -1..1, … * (P n) y) / 2) * (P n) (gx m l b) = ∑ i ∈ range (deg m l), c * ((2 * ↑i + 1) * ((∫ (x_1 : ℝ) in -1..1, (slice F x * P i) x_1) / 2) * (P i) (gx m l b))
    refine sum_congr rfl fun n _ => ?_
    --> x✝ : n ∈ range (deg m l)
    --> ⊢ … = c * ((2 * ↑n + 1) * ((∫ (x_1 : ℝ) in -1..1, (slice F x * P n) x_1) / 2) * (P n) (gx m l b))
    rw [intervalIntegral.integral_congr (g := fun y => c * (slice F x * P n) y) fun y hy => by
      --> y : ℝ;  hy : y ∈ Set.uIcc (-1) 1  ⊢ … = (fun y => c * (slice F x * P n) y) y
      have hy : |y| ≤ 1 := abs_le.2 (by simpa using hy)
      simp only [← chart_eq' M hm hl hy, hu y hy, mul_div_cancel_left₀ _ (om_pos M hm hl hy).ne']
      --> ⊢ c * F (x, y) * (P n) y = c * (slice F x * P n) y
      exact mul_assoc .., intervalIntegral.integral_const_mul]
    --> ⊢ (2 * ↑n + 1) * ((c * ∫ (x_1 : ℝ) in -1..1, (slice F x * P n) x_1) / 2) * (P n) (gx m l b) = …
    ring
  have ex (x) (hx : |x| ≤ 1) (n) := e1 k n hk hj k1 F x _ (fun t => f (chart 0 i x, t)) fun y hy => h.val x y hx hy
  --> ex : ∀ (x : ℝ), |x| ≤ 1 → ∀ (n : ℕ), (onEdge (edge k n j) (node k j) (node k (j + 1)) fun t => f (chart 0 i x, t)) = 2 * rad k j * ∑ b ∈ range (deg k j), gw k j b * (sigma k n j b * ((1 - bend 0 i * x) * (rowf k j F b) x) ^ 2)
  --> ⊢ (long)
  have ey (y) (hy : |y| ≤ 1) (n) := e1 (2 * k) n two_pos hi k2 (sw F) y _ (fun s => f (s, chart k j y)) fun x hx =>
    (h.val x y hx hy).trans (mul_left_comm ..)
  --> ey : ∀ (y : ℝ), |y| ≤ 1 → ∀ (n : ℕ), (onEdge (edge (2 * k) n i) (node 0 i) (node 0 (i + 1)) fun s => f (s, chart k j y)) = 2 * rad 0 i * ∑ b ∈ range (deg 0 i), gw 0 i b * (sigma (2 * k) n i b * ((1 - bend k j * y) * (rowf 0 i (sw F) b) y) ^ 2)
  --> ⊢ (long)
  have x0 := ex (-1) (by simp) i
  --> x0 : (onEdge (edge k i j) (node k j) (node k (j + 1)) fun t => f (chart 0 i (-1), t)) = 2 * rad k j * ∑ b ∈ range (deg k j), gw k j b * (sigma k i j b * ((1 - bend 0 i * -1) * (rowf k j F b) (-1)) ^ 2)
  --> ⊢ (long)
  have x1 := ex 1 (by simp) (i + 1)
  --> x1 : (onEdge (edge k (i + 1) j) (node k j) (node k (j + 1)) fun t => f (chart 0 i 1, t)) = 2 * rad k j * ∑ b ∈ range (deg k j), gw k j b * (sigma k (i + 1) j b * ((1 - bend 0 i * 1) * (rowf k j F b) 1) ^ 2)
  --> ⊢ (long)
  have y0 := ey (-1) (by simp) j
  --> y0 : (onEdge (edge (2 * k) j i) (node 0 i) (node 0 (i + 1)) fun s => f (s, chart k j (-1))) = 2 * rad 0 i * ∑ b ∈ range (deg 0 i), gw 0 i b * (sigma (2 * k) j i b * ((1 - bend k j * -1) * (rowf 0 i (sw F) b) (-1)) ^ 2)
  --> ⊢ (long)
  have y1 := ey 1 (by simp) (j + 1)
  --> y1 : (onEdge (edge (2 * k) (j + 1) i) (node 0 i) (node 0 (i + 1)) fun s => f (s, chart k j 1)) = 2 * rad 0 i * ∑ b ∈ range (deg 0 i), gw 0 i b * (sigma (2 * k) (j + 1) i b * ((1 - bend k j * 1) * (rowf 0 i (sw F) b) 1) ^ 2)
  --> ⊢ (long)
  simp only [chart_ends M two_pos hi, chart_ends M hk hj] at x0 x1 y0 y1
  --> x0 : (onEdge (edge k i j) (node k j) (node k (j + 1)) fun t => f (node 0 i, t)) = …
  --> x1 : (onEdge (edge k (i + 1) j) (node k j) (node k (j + 1)) fun t => f (node 0 (i + 1), t)) = …
  --> y0 : (onEdge (edge (2 * k) j i) (node 0 i) (node 0 (i + 1)) fun s => f (s, node k j)) = …
  --> y1 : (onEdge (edge (2 * k) (j + 1) i) (node 0 i) (node 0 (i + 1)) fun s => f (s, node k (j + 1))) = …
  --> ⊢ (long)
  rw [x0, x1, y0, y1]
  have s0 : (if k = 0 then 1 else -1 : ℝ) = 1 - 2 * k := by interval_cases k <;> norm_num
  have s1 : (if 2 * k = 0 then 1 else -1 : ℝ) = 1 - 2 * k := by interval_cases k <;> norm_num
  simp only [s0, s1, mul_sub (gw _ _ _), sum_sub_distrib] at rows cols
  have last {S c A B : ℝ} (h : 0 ≤ S + c / (2 * rad 0 i) * A + c / (2 * rad k j) * B) :
      0 ≤ 4 * rad 0 i * rad k j * S + c * (2 * rad k j * A + 2 * rad 0 i * B) :=
    (mul_nonneg (show 0 ≤ 4 * rad 0 i * rad k j by positivity) h).trans_eq (by field_simp; /-> S c A B : ℝ;  h : 0 ≤ S + c / (2 * rad 0 i) * A + c / (2 * rad k j) * B  ⊢ 4 * (rad k j * (rad 0 i * S * 2 + c * A) + rad 0 i * c * B) = 2 * (4 * rad 0 i * rad k j * S + c * 2 * (rad k j * A + rad 0 i * B)) -/ ring)
  rw [← mul_sub, ← mul_sub]
  refine last ?_
  simp only [map_add, map_smul, smul_eq_mul]
  linarith only [h1, h3, rows, cols, mul_le_mul_of_nonneg_left h2 (show (0:ℝ) ≤ k * (5 / 14) by positivity)]

end FEM
end
/-! # The six orderings of the three particles, and the sum over the elements -/
noncomputable section
namespace FEM
open Finset Numerics

def Quad : Set (ℝ × ℝ) := Set.Ioi 0 ×ˢ Set.Ioi 0
lemma measurable_Quad : MeasurableSet Quad := measurableSet_Ioi.prod measurableSet_Ioi

def lin (a b c d : ℝ) (h : (a * d - b * c) ^ 2 = 1 := by norm_num) : (ℝ × ℝ) ≃L[ℝ] ℝ × ℝ where
  toFun p := (a * p.1 + b * p.2, c * p.1 + d * p.2)
  invFun p := ((a * d - b * c) * (d * p.1 - b * p.2), (a * d - b * c) * (a * p.2 - c * p.1))
  map_add' p q := by ext <;> simp <;> ring
  map_smul' r p := by ext <;> simp <;> ring
  left_inv p := Prod.ext (by dsimp; linear_combination p.1 * h) (by dsimp; /-> ⊢ (a * d - b * c) * (a * (c * p.1 + d * p.2) - c * (a * p.1 + b * p.2)) = p.2 -/ linear_combination p.2 * h)
  right_inv p := Prod.ext (by dsimp; linear_combination p.1 * h) (by dsimp; /-> ⊢ c * ((a * d - b * c) * (d * p.1 - b * p.2)) + d * ((a * d - b * c) * (a * p.2 - c * p.1)) = p.2 -/ linear_combination p.2 * h)
  continuous_toFun := by fun_prop
  continuous_invFun := by fun_prop

@[simp] lemma lin_apply (a b c d h p) : lin a b c d h p = (a * p.1 + b * p.2, c * p.1 + d * p.2) := rfl
@[simp] lemma lin_symm (a b c d h p) : (lin a b c d h).symm p =
    ((a * d - b * c) * (d * p.1 - b * p.2), (a * d - b * c) * (a * p.2 - c * p.1)) := rfl

lemma lin_integral (a b c d h) (F : ℝ × ℝ → ℝ) : ∫ p, F (lin a b c d h p) = ∫ p, F p := by
  have det : LinearMap.det ((lin a b c d h).toLinearMap) = a * d - b * c := by
    rw [← LinearMap.det_toMatrix (Module.Basis.finTwoProd ℝ), Matrix.det_fin_two]
    simp [LinearMap.toMatrix_apply]
  have h1 : |a * d - b * c| = 1 := by rw [← Real.sqrt_sq_eq_abs, h, Real.sqrt_one]
  have := Measure.map_linearMap_addHaar_eq_smul_addHaar (volume : Measure (ℝ × ℝ))
    (f := (lin a b c d h).toLinearMap) (by rw [det, ← abs_pos, h1]; /-> ⊢ 0 < 1 -/ exact one_pos)
  --> this : Measure.map (⇑↑↑(lin a b c d h)) volume = ENNReal.ofReal |(LinearMap.det ↑↑(lin a b c d h))⁻¹| • volume
  rw [det, abs_inv, h1] at this
  --> this : Measure.map (⇑↑↑(lin a b c d h)) volume = ENNReal.ofReal 1⁻¹ • volume
  exact MeasurePreserving.integral_comp ⟨(lin a b c d h).continuous.measurable, by simpa using this⟩
    (lin a b c d h).toHomeomorph.measurableEmbedding F

def sector : Fin 6 → (ℝ × ℝ) ≃L[ℝ] ℝ × ℝ :=
  ![lin 1 1 0 1, lin 0 1 1 1, lin (-1) (-1) 0 (-1), lin 0 (-1) (-1) (-1), lin 1 0 0 (-1), lin 0 (-1) 1 0]
def kind : Fin 6 → ℕ := ![1, 1, 1, 1, 0, 0]

lemma integral_sectors {F : ℝ × ℝ → ℝ} (hF : Integrable F) : ∫ p, F p = ∑ i, ∫ p in Quad, F (sector i p) := by
  have h (i : Fin 6) : ∫ p in Quad, F (sector i p) = ∫ p, ((sector i).symm ⁻¹' Quad).indicator F p := by
    have (G : ℝ × ℝ → ℝ) : ∫ p, G (sector i p) = ∫ p, G p := by
      fin_cases i <;> exact lin_integral _ _ _ _ (by norm_num) G
    rw [← this, ← integral_indicator measurable_Quad]
    --> ⊢ ∫ (x : ℝ × ℝ), Quad.indicator (fun p => F ((sector i) p)) x ∂volume = ∫ (p : ℝ × ℝ), … F ((sector i) p)
    congr 1; ext p; /-> p : ℝ × ℝ  ⊢ Quad.indicator (fun p => F ((sector i) p)) p = (⇑(sector i).symm ⁻¹' Quad).indicator F ((sector i) p) -/ by_cases hp : p ∈ Quad <;> simp [hp]
  simp only [h]
  --> ⊢ ∫ (p : ℝ × ℝ), F p = ∑ x, ∫ (p : ℝ × ℝ), (⇑(sector x).symm ⁻¹' Quad).indicator F p
  rw [← integral_finsetSum _ fun i _ => hF.indicator ((sector i).symm.continuous.measurable measurable_Quad)]
  --> ⊢ ∫ (p : ℝ × ℝ), F p = ∫ (a : ℝ × ℝ), ∑ i, (⇑(sector i).symm ⁻¹' Quad).indicator F a
  have : ∀ᵐ p : ℝ × ℝ, p.1 ≠ 0 ∧ p.2 ≠ 0 ∧ p.2 ≠ p.1 := by
    refine (Measure.ae_prod_iff_ae_ae (by measurability)).2 ?_
    --> ⊢ ∀ᵐ (x : ℝ) (y : ℝ), (x, y).1 ≠ 0 ∧ (x, y).2 ≠ 0 ∧ (x, y).2 ≠ (x, y).1
    filter_upwards [Measure.ae_ne volume 0] with x hx
    --> x : ℝ;  hx : x ≠ 0  ⊢ ∀ᵐ (y : ℝ), x ≠ 0 ∧ y ≠ 0 ∧ y ≠ x
    filter_upwards [Measure.ae_ne volume 0, Measure.ae_ne volume x] with y h1 h2 using ⟨hx, h1, h2⟩
  refine integral_congr_ae (this.mono fun ⟨x, y⟩ ⟨h1, h2, h3⟩ => ?_)
  --> x✝¹ : ℝ × ℝ;  x y : ℝ;  x✝ : (x, y).1 ≠ 0 ∧ (x, y).2 ≠ 0 ∧ (x, y).2 ≠ (x, y).1;  h1 : (x, y).1 ≠ 0
  --> h2 : (x, y).2 ≠ 0;  h3 : (x, y).2 ≠ (x, y).1
  --> ⊢ F (x, y) = (fun a => ∑ i, (⇑(sector i).symm ⁻¹' Quad).indicator F a) (x, y)
  dsimp only at h1 h2 h3
  --> h1 : x ≠ 0;  h2 : y ≠ 0;  h3 : y ≠ x
  rcases h1.lt_or_gt with h1 | h1 <;> rcases h2.lt_or_gt with h2 | h2 <;> rcases h3.lt_or_gt with h3 | h3 <;>
    first | (exfalso; linarith) |
      simp [Fin.sum_univ_six, sector, Quad, Set.indicator, h1, h2, h3, h1.not_gt, h2.not_gt, h3.not_gt]

/-- The density of `H - E`. -/
def full (E : ℝ) (ψ : ℝ × ℝ → ℝ) (p : ℝ × ℝ) : ℝ :=
  (fderiv ℝ ψ p (1, 0) ^ 2 + fderiv ℝ ψ p (0, 1) ^ 2) / 2 + (potential p - E) * ψ p ^ 2

lemma full_sector (E ψ i p) :
    full E ψ (sector i p) = dens (kind i) (pairCharge (kind i)) E (ψ ∘ sector i) p := by
  rw [full, dens, ContinuousLinearEquiv.comp_right_fderiv]
  --> ⊢ ((fderiv ℝ ψ ((sector i) p)) (1, 0) ^ 2 + (fderiv ℝ ψ ((sector i) p)) (0, 1) ^ 2) / 2 + (potential ((sector i) p) - E) * ψ ((sector i) p) ^ 2 = ((fderiv ℝ ψ ((sector i) p) ∘SL ↑(sector i)) (1, 0) ^ 2 + ((fderiv ℝ ψ ((sector i) p) ∘SL ↑(sector i)) (0, 1) - ↑(kind i) * (fderiv ℝ ψ ((sector i) p) ∘SL ↑(sector i)) (1, 0)) ^ 2) / 2 + (Vgap (pairCharge (kind i)) p - E) * (ψ ∘ ⇑(sector i)) p ^ 2
  congr 2
  --> ⊢ (fderiv ℝ ψ ((sector i) p)) (1, 0) ^ 2 + (fderiv ℝ ψ ((sector i) p)) (0, 1) ^ 2 = (fderiv ℝ ψ ((sector i) p) ∘SL ↑(sector i)) (1, 0) ^ 2 + ((fderiv ℝ ψ ((sector i) p) ∘SL ↑(sector i)) (0, 1) - ↑(kind i) * (fderiv ℝ ψ ((sector i) p) ∘SL ↑(sector i)) (1, 0)) ^ 2
  · generalize fderiv ℝ ψ (sector i p) = L
    --> L : ℝ × ℝ →L[ℝ] ℝ
    --> ⊢ L (1, 0) ^ 2 + L (0, 1) ^ 2 = (L ∘SL ↑(sector i)) (1, 0) ^ 2 + ((L ∘SL ↑(sector i)) (0, 1) - ↑(kind i) * (L ∘SL ↑(sector i)) (1, 0)) ^ 2
    obtain ⟨u, v, h⟩ : ∃ u v, ∀ a b, L (a, b) = a * u + b * v :=
      ⟨L (1, 0), L (0, 1), fun a b => by simp only [← smul_eq_mul, ← map_smul, ← map_add]; /-> a b : ℝ  ⊢ L (a, b) = L (a • (1, 0) + b • (0, 1)) -/ simp⟩
    fin_cases i <;> simp [sector, kind, h] <;> ring
  --> ⊢ potential ((sector i) p) - E = Vgap (pairCharge (kind i)) p - E
  · fin_cases i <;> simp [sector, kind, potential, Vgap, pairCharge, charge_eq, softCoulomb] <;> ring_nf

@[fun_prop] lemma potential_continuous : Continuous potential := by unfold potential; /-> ⊢ Continuous fun x => softCoulomb (x.1 - x.2) - Z * softCoulomb x.1 - Z * softCoulomb x.2 -/ fun_prop

lemma integrable_of_jet {f G : ℝ × ℝ → ℝ} (hs : HasCompactSupport f) (hG : Continuous G)
    (h : ∀ p, f p = 0 → fderiv ℝ f p = 0 → G p = 0) : Integrable G :=
  hG.integrable_of_hasCompactSupport (.intro hs fun p hp =>
    h p (image_eq_zero_of_notMem_tsupport hp) (fderiv_of_notMem_tsupport ℝ hp))

lemma claim_iff (E : ℝ) : Claim E ↔ ∀ ψ, ContDiff ℝ (⊤ : ℕ∞) ψ → HasCompactSupport ψ → 0 ≤ ∫ p, full E ψ p := by
  refine forall₃_congr fun ψ hψ hs => ?_
  --> ψ : ℝ × ℝ → ℝ;  hψ : ContDiff ℝ (↑⊤) ψ;  hs : HasCompactSupport ψ
  --> ⊢ E * ∫ (x : ℝ × ℝ), ψ x ^ 2 ≤ kinetic ψ + ∫ (x : ℝ × ℝ), potential x * ψ x ^ 2 ↔ 0 ≤ ∫ (p : ℝ × ℝ), full E ψ p
  have := hψ.continuous
  --> this : Continuous ψ
  have := hψ.continuous_fderiv (by simp)
  --> this : Continuous (fderiv ℝ ψ)
  simp only [full, sub_mul]
  --> ⊢ … ↔ 0 ≤ ∫ (p : ℝ × ℝ), ((fderiv ℝ ψ p) (1, 0) ^ 2 + (fderiv ℝ ψ p) (0, 1) ^ 2) / 2 + (potential p * ψ p ^ 2 - E * ψ p ^ 2)
  rw [integral_add, integral_sub, integral_const_mul, ← add_sub_assoc, sub_nonneg, kinetic]
  --> ⊢ Integrable (fun a => potential a * ψ a ^ 2) volume
  all_goals exact integrable_of_jet hs (by fun_prop) fun p h1 h2 => by simp [*]

lemma dens_integrable (k z E) {f} (hf : ContDiff ℝ 1 f) (hs : HasCompactSupport f) : Integrable (dens k z E f) :=
  integrable_of_jet hs (dens_continuous k z E hf) fun p h1 h2 => by simp [dens, h1, h2]

/-- Bounds in the two kinds of sector, up to a term on the axes between them, which cancels in the sum. -/
def SectorBounds (axis : (ℝ → ℝ) → ℝ) (f : ℝ × ℝ → ℝ) : Prop :=
  axis (fun s => f (s, 0)) + axis (fun t => f (0, t)) ≤ ∫ p in Quad, dens 0 (pairCharge 0) lower f p ∧
    -axis (fun s => f (s, 0)) ≤ ∫ p in Quad, dens 1 (pairCharge 1) lower f p

lemma claim_of_sectors (axis : ℕ → (ℝ → ℝ) → ℝ)
    (h : ∀ f, ContDiff ℝ 1 f → HasCompactSupport f → ∀ᶠ n in Filter.atTop, SectorBounds (axis n) f) : Claim lower := by
  refine (claim_iff _).2 fun ψ hψ hs => ?_
  --> ψ : ℝ × ℝ → ℝ;  hψ : ContDiff ℝ (↑⊤) ψ;  hs : HasCompactSupport ψ
  --> ⊢ 0 ≤ ∫ (p : ℝ × ℝ), full lower ψ p
  have := hψ.continuous
  --> this : Continuous ψ
  have := hψ.continuous_fderiv (by simp)
  --> this : Continuous (fderiv ℝ ψ)
  obtain ⟨n, hn⟩ := (Filter.eventually_all.2 fun i => h (ψ ∘ sector i)
    ((hψ.of_le (by simp)).comp (sector i).contDiff) (hs.comp_homeomorph (sector i).toHomeomorph)).exists
  --> n : ℕ;  hn : ∀ (i : Fin 6), SectorBounds (axis n) (ψ ∘ ⇑(sector i))
  rw [integral_sectors (integrable_of_jet hs (by unfold full; fun_prop) fun p h1 h2 => by simp [full, h1, h2])]
  --> ⊢ 0 ≤ ∑ i, ∫ (p : ℝ × ℝ) in Quad, full lower ψ ((sector i) p)
  simp only [full_sector, Fin.sum_univ_six]
  refine le_trans ?_ (add_le_add (add_le_add (add_le_add (add_le_add (add_le_add (hn 0).2 (hn 1).2) (hn 2).2)
    (hn 3).2) (hn 4).1) (hn 5).1)
  --> ⊢ 0 ≤ ((((-axis n fun s => (ψ ∘ ⇑(sector 0)) (s, 0)) + -axis n fun s => (ψ ∘ ⇑(sector 1)) (s, 0)) + -axis n fun s => (ψ ∘ ⇑(sector 2)) (s, 0)) + -axis n fun s => (ψ ∘ ⇑(sector 3)) (s, 0)) + ((axis n fun s => (ψ ∘ ⇑(sector 4)) (s, 0)) + axis n fun t => (ψ ∘ ⇑(sector 4)) (0, t)) + ((axis n fun s => (ψ ∘ ⇑(sector 5)) (s, 0)) + axis n fun t => (ψ ∘ ⇑(sector 5)) (0, t))
  simp [sector]; /-> ⊢ 0 ≤ ((((-axis n fun s => ψ (s, 0)) + -axis n fun s => ψ (0, s)) + -axis n fun s => ψ (-s, 0)) + -axis n fun s => ψ (0, -s)) + ((axis n fun s => ψ (s, 0)) + axis n fun s => ψ (0, -s)) + ((axis n fun s => ψ (0, s)) + axis n fun s => ψ (-s, 0)) -/ linarith

structure Mesh (X : ℕ → ℝ) (M : ℕ) : Prop where
  zero : X 0 = 0
  lt : ∀ i < M, X i < X (i + 1)

lemma Mesh.le {X M} (h : Mesh X M) {i j} (hij : i ≤ j) (hj : j ≤ M) : X i ≤ X j := by
  induction j, hij using Nat.le_induction with
  --> hj : i ≤ M  ⊢ X i ≤ X i
  | base => rfl
  --> ih : j ≤ M → X i ≤ X j;  hj : j + 1 ≤ M  ⊢ X i ≤ X (j + 1)
  | succ j _ ih => exact (ih (by omega)).trans (h.lt j hj).le

lemma Mesh.nonneg {X M} (h : Mesh X M) {j} (hj : j ≤ M) : 0 ≤ X j := h.zero ▸ h.le j.zero_le hj

lemma MeshFacts.mesh (M : MeshFacts) (m) (hm : m < 2 := by omega) : Mesh (node m) (cells m) :=
  ⟨(M.nodes m hm).2.1, fun i hi => ((M.nodes m hm).2.2 i hi).1⟩

lemma integral_grid {X Y M N} (hX : Mesh X M) (hY : Mesh Y N) {G : ℝ × ℝ → ℝ} (hG : Integrable G) :
    ∫ p in rect 0 (X M) 0 (Y N), G p =
      ∑ i ∈ range M, ∑ j ∈ range N, ∫ p in rect (X i) (X (i + 1)) (Y j) (Y (j + 1)), G p := by
  have key {X M} (hX : Mesh X M) {G : ℝ × ℝ → ℝ} (hG : Integrable G) (c d) : ∀ m ≤ M,
      ∫ p in rect 0 (X m) c d, G p = ∑ i ∈ range m, ∫ p in rect (X i) (X (i + 1)) c d, G p := by
    intro m hm
    --> m : ℕ;  hm : m ≤ M
    induction m with
    --> hm : 0 ≤ M
    --> ⊢ ∫ (p : ℝ × ℝ) in rect 0 (X 0) c d, G p = ∑ i ∈ range 0, ∫ (p : ℝ × ℝ) in rect (X i) (X (i + 1)) c d, G p
    | zero => simp [rect, hX.zero]
    | succ m ih =>
      --> ih : m ≤ M → ∫ (p : ℝ × ℝ) in rect 0 (X m) c d, G p = ∑ i ∈ range m, ∫ (p : ℝ × ℝ) in rect (X i) (X (i + 1)) c d, G p
      --> hm : m + 1 ≤ M  ⊢ ∫ (p : ℝ × ℝ) in rect 0 (X (m + 1)) c d, G p = ∑ i ∈ range (m + 1), …
      rw [sum_range_succ, ← ih (by omega), ← setIntegral_union _ (measurable_rect ..) hG.integrableOn hG.integrableOn]
      --> ⊢ … = ∫ (x : ℝ × ℝ) in rect 0 (X m) c d ∪ rect (X m) (X (m + 1)) c d, G x ∂volume
      · simp only [rect]
        --> ⊢ ∫ (p : ℝ × ℝ) in Set.Ioc 0 (X (m + 1)) ×ˢ Set.Ioc c d, G p = ∫ (p : ℝ × ℝ) in Set.Ioc 0 (X m) ×ˢ Set.Ioc c d ∪ Set.Ioc (X m) (X (m + 1)) ×ˢ Set.Ioc c d, G p ∂volume
        rw [← Set.union_prod, Set.Ioc_union_Ioc_eq_Ioc (hX.nonneg (by omega)) (hX.lt m hm).le]
      --> ⊢ Disjoint (rect 0 (X m) c d) (rect (X m) (X (m + 1)) c d)
      · exact Set.disjoint_left.2 fun p h1 h2 => h2.1.1.not_ge h1.1.2
  rw [key hX hG _ _ M le_rfl]
  --> ⊢ ∑ i ∈ range M, ∫ (p : ℝ × ℝ) in rect (X i) (X (i + 1)) 0 (Y N), G p = …
  refine sum_congr rfl fun i _ => ?_
  --> i : ℕ;  x✝ : i ∈ range M
  --> ⊢ ∫ (p : ℝ × ℝ) in rect (X i) (X (i + 1)) 0 (Y N), G p = ∑ j ∈ range N, ∫ (p : ℝ × ℝ) in rect (X i) (X (i + 1)) (Y j) (Y (j + 1)), G p
  simpa only [integral_rect_swap] using key hY (G := fun p => G p.swap) hG.swap (X i) (X (i + 1)) N le_rfl

lemma rect_subset (a b : ℝ) : rect 0 a 0 b ⊆ Quad := fun _ h => ⟨h.1.1, h.2.1⟩

/-- **Neumann bracketing.** Where the density is nonnegative outside a box, it can be dropped. -/
theorem bracketing {G : ℝ × ℝ → ℝ} (hG : Integrable G) {a b : ℝ}
    (h : ∀ s t, 0 < s → 0 < t → a < s ∨ b < t → 0 ≤ G (s, t)) : ∫ p in rect 0 a 0 b, G p ≤ ∫ p in Quad, G p := by
  rw [← sub_nonneg, ← setIntegral_sdiff (measurable_rect ..) hG.integrableOn (rect_subset a b)]
  --> ⊢ 0 ≤ ∫ (x : ℝ × ℝ) in Quad \ rect 0 a 0 b, G x ∂volume
  refine setIntegral_nonneg (measurable_Quad.diff (measurable_rect ..)) fun p hp => h _ _ hp.1.1 hp.1.2 ?_
  --> p : ℝ × ℝ;  hp : p ∈ Quad \ rect 0 a 0 b  ⊢ a < p.1 ∨ b < p.2
  by_contra! hn
  --> hn : p.1 ≤ a ∧ p.2 ≤ b  ⊢ False
  exact hp.2 ⟨⟨hp.1.1, hn.1⟩, hp.1.2, hn.2⟩

lemma CellBound.swap {E a b c d l r u v} (h : CellBound 0 (pairCharge 0) E a b c d l r u v) :
    CellBound 0 (pairCharge 0) E c d a b u v l r := by
  intro f hf
  --> f : ℝ × ℝ → ℝ;  hf : ContDiff ℝ 1 f
  --> ⊢ 0 ≤ (∫ (p : ℝ × ℝ) in rect c d a b, dens 0 (pairCharge 0) E f p) + (1 - 2 * ↑0) * (((onEdge v a b fun t => f (d, t)) - onEdge u a b fun t => f (c, t)) + ((onEdge r c d fun s => f (s, b)) - onEdge l c d fun s => f (s, a)))
  have := h (fun p => f p.swap) (hf.comp (contDiff_snd.prodMk contDiff_fst))
  --> this : 0 ≤ (∫ (p : ℝ × ℝ) in rect a b c d, dens 0 (pairCharge 0) E (fun p => f p.swap) p) + (1 - 2 * ↑0) * (((onEdge r c d fun t => f (b, t).swap) - onEdge l c d fun t => f (a, t).swap) + ((onEdge v a b fun s => f (s, d).swap) - onEdge u a b fun s => f (s, c).swap))
  simp only [dens_swap, integral_rect_swap, Prod.swap_prod_mk] at this
  --> this : 0 ≤ (∫ (p : ℝ × ℝ) in rect c d a b, dens 0 (pairCharge 0) E f p) + (1 - 2 * ↑0) * (((onEdge r c d fun t => f (t, b)) - onEdge l c d fun t => f (t, a)) + ((onEdge v a b fun s => f (d, s)) - onEdge u a b fun s => f (c, s)))
  linarith

def onLine (X : ℕ → ℝ) (M : ℕ) (g : ℕ → Edge) (φ : ℝ → ℝ) : ℝ := ∑ i ∈ range M, onEdge (g i) (X i) (X (i + 1)) φ

lemma onLine_free {X M g} (h : ∀ i < M, g i = 0) (φ) : onLine X M g φ = 0 :=
  sum_eq_zero fun i hi => by simp [h i (mem_range.1 hi), onEdge]

/-- In the sum over a grid, the transfers on the interior edges cancel. -/
theorem grid_bound {X Y M N k z E} (hX : Mesh X M) (hY : Mesh Y N) (sE tE : ℕ → ℕ → Edge)
    (h : ∀ i < M, ∀ j < N, CellBound k z E (X i) (X (i + 1)) (Y j) (Y (j + 1)) (sE i j) (sE (i + 1) j) (tE j i) (tE (j + 1) i))
    {f} (hf : ContDiff ℝ 1 f) (hs : HasCompactSupport f) :
    0 ≤ (∫ p in rect 0 (X M) 0 (Y N), dens k z E f p) + (1 - 2 * k) *
      (onLine Y N (sE M) (fun t => f (X M, t)) - onLine Y N (sE 0) (fun t => f (0, t)) +
        (onLine X M (tE N) (fun s => f (s, Y N)) - onLine X M (tE 0) (fun s => f (s, 0)))) := by
  refine (sum_nonneg fun i hi => sum_nonneg fun j hj => h i (mem_range.1 hi) j (mem_range.1 hj) f hf).trans_eq ?_
  --> ⊢ ∑ i ∈ range M, ∑ i_1 ∈ range N, ((∫ (p : ℝ × ℝ) in rect (X i) (X (i + 1)) (Y i_1) (Y (i_1 + 1)), dens k z E f p) + (1 - 2 * ↑k) * (((onEdge (sE (i + 1) i_1) (Y i_1) (Y (i_1 + 1)) fun t => f (X (i + 1), t)) - onEdge (sE i i_1) (Y i_1) (Y (i_1 + 1)) fun t => f (X i, t)) + ((onEdge (tE (i_1 + 1) i) (X i) (X (i + 1)) fun s => f (s, Y (i_1 + 1))) - onEdge (tE i_1 i) (X i) (X (i + 1)) fun s => f (s, Y i_1)))) = …
  simp only [sum_add_distrib, ← mul_sum]
  rw [integral_grid hX hY (dens_integrable k z E hf hs)]
  congr 3
  --> ⊢ ∑ x ∈ range M, ∑ x_1 ∈ range N, ((onEdge (sE (x + 1) x_1) (Y x_1) (Y (x_1 + 1)) fun t => f (X (x + 1), t)) - onEdge (sE x x_1) (Y x_1) (Y (x_1 + 1)) fun t => f (X x, t)) = … - onLine Y N (sE 0) fun t => f (0, t)
  · rw [sum_comm, onLine, onLine, ← sum_sub_distrib]
    --> ⊢ ∑ y ∈ range N, ∑ x ∈ range M, ((onEdge (sE (x + 1) y) (Y y) (Y (y + 1)) fun t => f (X (x + 1), t)) - onEdge (sE x y) (Y y) (Y (y + 1)) fun t => f (X x, t)) = ∑ x ∈ range N, ((onEdge (sE M x) (Y x) (Y (x + 1)) fun t => f (X M, t)) - onEdge (sE 0 x) (Y x) (Y (x + 1)) fun t => f (0, t))
    refine sum_congr rfl fun j _ => ?_
    --> j : ℕ;  x✝ : j ∈ range N
    --> ⊢ ∑ x ∈ range M, ((onEdge (sE (x + 1) j) (Y j) (Y (j + 1)) fun t => f (X (x + 1), t)) - onEdge (sE x j) (Y j) (Y (j + 1)) fun t => f (X x, t)) = (onEdge (sE M j) (Y j) (Y (j + 1)) fun t => f (X M, t)) - onEdge (sE 0 j) (Y j) (Y (j + 1)) fun t => f (0, t)
    rw [sum_range_sub fun i => onEdge (sE i j) (Y j) (Y (j + 1)) fun t => f (X i, t), hX.zero]
  --> ⊢ ∑ x ∈ range M, ∑ x_1 ∈ range N, ((onEdge (tE (x_1 + 1) x) (X x) (X (x + 1)) fun s => f (s, Y (x_1 + 1))) - onEdge (tE x_1 x) (X x) (X (x + 1)) fun s => f (s, Y x_1)) = … - onLine X M (tE 0) fun s => f (s, 0)
  · rw [onLine, onLine, ← sum_sub_distrib]
    --> ⊢ … = ∑ x ∈ range M, ((onEdge (tE N x) (X x) (X (x + 1)) fun s => f (s, Y N)) - onEdge (tE 0 x) (X x) (X (x + 1)) fun s => f (s, 0))
    refine sum_congr rfl fun i _ => ?_
    --> i : ℕ;  x✝ : i ∈ range M
    --> ⊢ ∑ x ∈ range N, ((onEdge (tE (x + 1) i) (X i) (X (i + 1)) fun s => f (s, Y (x + 1))) - onEdge (tE x i) (X i) (X (i + 1)) fun s => f (s, Y x)) = (onEdge (tE N i) (X i) (X (i + 1)) fun s => f (s, Y N)) - onEdge (tE 0 i) (X i) (X (i + 1)) fun s => f (s, 0)
    rw [sum_range_sub fun j => onEdge (tE j i) (X i) (X (i + 1)) fun s => f (s, Y j), hY.zero]

lemma tile_bound (M : MeshFacts) (E : ElementFacts) {k} (hk : k < 2) (i) (hi : i < inside 0) (j) (hj : j < inside k) :
    CellBound k (pairCharge k) lower (node 0 i) (node 0 (i + 1)) (node k j) (node k (j + 1))
      (edge k i j) (edge k (i + 1) j) (edge (2 * k) j i) (edge (2 * k) (j + 1) i) := by
  wlog h : ¬(k = 0 ∧ i < j) generalizing i j
  --> this : ∀ i < inside 0, ∀ j < inside k, ¬(k = 0 ∧ i < j) → CellBound k (pairCharge k) lower (node 0 i) (node 0 (i + 1)) (node k j) (node k (j + 1)) (edge k i j) (edge k (i + 1) j) (edge (2 * k) j i) (edge (2 * k) (j + 1) i)
  --> h : ¬¬(k = 0 ∧ i < j)
  · obtain ⟨rfl, hij⟩ := not_not.1 h
    --> hij : i < j;  hk : 0 < 2;  hj : j < inside 0
    --> this : ∀ i < inside 0, ∀ j < inside 0, ¬(0 = 0 ∧ i < j) → CellBound 0 (pairCharge 0) lower (node 0 i) (node 0 (i + 1)) (node 0 j) (node 0 (j + 1)) (edge 0 i j) (edge 0 (i + 1) j) (edge (2 * 0) j i) (edge (2 * 0) (j + 1) i)
    --> h : ¬¬(0 = 0 ∧ i < j)
    --> ⊢ CellBound 0 (pairCharge 0) lower (node 0 i) (node 0 (i + 1)) (node 0 j) (node 0 (j + 1)) (edge 0 i j) (edge 0 (i + 1) j) (edge (2 * 0) j i) (edge (2 * 0) (j + 1) i)
    exact (this j hj i hi (by omega)).swap
  --> h : ¬(k = 0 ∧ i < j)
  have le (m) : inside m ≤ cells m := by unfold inside; /-> ⊢ cells m ≤ cells m -/ grind
  have h1 : chg k i j = pairCharge k := funext fun d => by simp [chg, *]
  have h2 : level k i j = lower := by simp [level, *]
  simpa only [h1, h2] using element_bound M E hk (hi.trans_le (le 0)) (hj.trans_le (le k)) h

lemma dens_nonneg {k z E f p} (h : E ≤ Vgap z p) : 0 ≤ dens k z E f p := by
  have := sub_nonneg.2 h
  --> this : 0 ≤ Vgap z p - E
  unfold dens; /-> ⊢ 0 ≤ ((fderiv ℝ f p) (1, 0) ^ 2 + ((fderiv ℝ f p) (0, 1) - ↑k * (fderiv ℝ f p) (1, 0)) ^ 2) / 2 + (Vgap z p - E) * f p ^ 2 -/ positivity

lemma pull_le {a b : ℝ} (ha : 0 ≤ a) (h : a ≤ b) : charge * softCoulomb b ≤ tailPull a := by
  rw [tailPull, ← mul_one_div, ← sc_eq]
  --> ⊢ charge * softCoulomb b ≤ charge * softCoulomb a
  exact mul_le_mul_of_nonneg_left (sc_anti ha h) charge_pos.le

lemma V0_eq (s t) : Vgap (pairCharge 0) (s, t) = softCoulomb (s + t) - charge * softCoulomb s - charge * softCoulomb t := by
  simp [Vgap, pairCharge]; /-> ⊢ -(charge * softCoulomb s) + -(charge * softCoulomb t) + softCoulomb (s + t) = … -/ ring
lemma V1_eq (s t) : Vgap (pairCharge 1) (s, t) = softCoulomb s - charge * softCoulomb (s + t) - charge * softCoulomb t := by
  simp [Vgap, pairCharge]; /-> ⊢ softCoulomb s + -(charge * softCoulomb t) + -(charge * softCoulomb (s + t)) = … -/ ring

end FEM
end
/-! # Neumann bracketing to the bounded region -/
namespace FEM
open Finset Numerics

structure OutsideFacts : Prop where
  free : ∀ f < 3, ∀ j < cells (f % 2), ∀ b < deg (f % 2) j, Numerics.sigma f (cells (f / 2)) j b = 0
  above : lower ≤ -tailPull 0 - tailPull (node 0 (cells 0)) ∧ lower ≤ -2 * tailPull (node 1 (cells 1))

theorem lower_bound (M : MeshFacts) (E : ElementFacts) (O : OutsideFacts) : Claim lower := by
  have X0 := (M.mesh 0).nonneg le_rfl
  --> X0 : 0 ≤ node 0 (cells 0)
  have Y0 := (M.mesh 1).nonneg le_rfl
  --> Y0 : 0 ≤ node 1 (cells 1)
  obtain ⟨o1, o2⟩ := O.above
  --> o1 : lower ≤ -tailPull 0 - tailPull (node 0 (cells 0));  o2 : lower ≤ -2 * tailPull (node 1 (cells 1))
  have free (f m n) (hf : f < 3) (hm : f / 2 = m) (hn : f % 2 = n) (X φ) : onLine X (cells n) (edge f (cells m)) φ = 0 := by
    subst hm hn; /-> ⊢ onLine X (cells (f % 2)) (edge f (cells (f / 2))) φ = 0 -/ exact onLine_free (fun j hj => edge_free (O.free f hf j hj)) φ
  refine claim_of_sectors (fun _ => onLine (node 0) (cells 0) (edge 0 0)) fun f hf hs => .of_forall fun _ => ⟨?_, ?_⟩
  --> f : ℝ × ℝ → ℝ;  hf : ContDiff ℝ 1 f;  hs : HasCompactSupport f;  x✝ : ℕ
  --> ⊢ ((onLine (node 0) (cells 0) (edge 0 0) fun s => f (s, 0)) + onLine (node 0) (cells 0) (edge 0 0) fun t => f (0, t)) ≤ ∫ (p : ℝ × ℝ) in Quad, dens 0 (pairCharge 0) lower f p
  · refine le_trans ?_ (bracketing (a := node 0 (cells 0)) (b := node 0 (cells 0)) (dens_integrable _ _ _ hf hs)
      fun s t s0 t0 h => dens_nonneg ?_)
    --> ⊢ … ≤ ∫ (p : ℝ × ℝ) in rect 0 (node 0 (cells 0)) 0 (node 0 (cells 0)), dens 0 (pairCharge 0) lower f p
    · have := grid_bound (M.mesh 0) (M.mesh 0) (edge 0) (edge 0) (tile_bound M E (k := 0) (by omega)) hf hs
      --> this : 0 ≤ (∫ (p : ℝ × ℝ) in rect 0 (node 0 (cells 0)) 0 (node 0 (cells 0)), dens 0 (pairCharge 0) lower f p) + (1 - 2 * ↑0) * (((onLine (node 0) (cells 0) (edge 0 (cells 0)) fun t => f (node 0 (cells 0), t)) - onLine (node 0) (cells 0) (edge 0 0) fun t => f (0, t)) + ((onLine (node 0) (cells 0) (edge 0 (cells 0)) fun s => f (s, node 0 (cells 0))) - onLine (node 0) (cells 0) (edge 0 0) fun s => f (s, 0)))
      simp only [free 0 0 0 (by omega) rfl rfl, Nat.cast_zero] at this
      --> this : 0 ≤ … + (1 - 2 * 0) * ((0 - …) + (0 - …))
      linarith
    --> s t : ℝ;  s0 : 0 < s;  t0 : 0 < t;  h : node 0 (cells 0) < s ∨ node 0 (cells 0) < t
    --> ⊢ lower ≤ Vgap (pairCharge 0) (s, t)
    · rw [V0_eq]
      --> ⊢ lower ≤ softCoulomb (s + t) - charge * softCoulomb s - charge * softCoulomb t
      rcases h with h | h <;> linarith [pull_le X0 h.le, pull_le le_rfl s0.le, pull_le le_rfl t0.le, sc_pos (s + t)]
  --> f : ℝ × ℝ → ℝ;  hf : ContDiff ℝ 1 f;  hs : HasCompactSupport f;  x✝ : ℕ
  --> ⊢ (-onLine (node 0) (cells 0) (edge 0 0) fun s => f (s, 0)) ≤ ∫ (p : ℝ × ℝ) in Quad, dens 1 (pairCharge 1) lower f p
  · refine le_trans ?_ (bracketing (a := node 0 (cells 0)) (b := node 1 (cells 1)) (dens_integrable _ _ _ hf hs)
      fun s t s0 t0 h => dens_nonneg ?_)
    --> ⊢ … ≤ ∫ (p : ℝ × ℝ) in rect 0 (node 0 (cells 0)) 0 (node 1 (cells 1)), dens 1 (pairCharge 1) lower f p
    · have := grid_bound (M.mesh 0) (M.mesh 1) (edge 1) (edge 2) (tile_bound M E (k := 1) (by omega)) hf hs
      --> this : 0 ≤ (∫ (p : ℝ × ℝ) in rect 0 (node 0 (cells 0)) 0 (node 1 (cells 1)), dens 1 (pairCharge 1) lower f p) + (1 - 2 * ↑1) * (((onLine (node 1) (cells 1) (edge 1 (cells 0)) fun t => f (node 0 (cells 0), t)) - onLine (node 1) (cells 1) (edge 1 0) fun t => f (0, t)) + ((onLine (node 0) (cells 0) (edge 2 (cells 1)) fun s => f (s, node 1 (cells 1))) - onLine (node 0) (cells 0) (edge 2 0) fun s => f (s, 0)))
      simp only [free 1 0 1 (by omega) rfl rfl, free 2 1 0 (by omega) rfl rfl, edge_axis, Nat.cast_one,
        onLine_free (g := edge 1 0) fun j hj => edge_free (E.mirror j hj)] at this
      --> this : 0 ≤ … + (1 - 2 * 1) * (0 - 0 + (0 - onLine (node 0) (cells 0) (edge 0 0) fun s => f (s, 0)))
      linarith
    --> s t : ℝ;  s0 : 0 < s;  t0 : 0 < t;  h : node 0 (cells 0) < s ∨ node 1 (cells 1) < t
    --> ⊢ lower ≤ Vgap (pairCharge 1) (s, t)
    · rw [V1_eq]
      --> ⊢ lower ≤ softCoulomb s - charge * softCoulomb (s + t) - charge * softCoulomb t
      rcases h with h | h
      --> h : node 0 (cells 0) < s
      · linarith [pull_le (b := s + t) X0 (by linarith), pull_le le_rfl t0.le, sc_pos s]
      --> h : node 1 (cells 1) < t
      · linarith [pull_le (b := s + t) Y0 (by linarith), pull_le Y0 h.le, sc_pos s]

end FEM
/-! # For the upper bound: the claim extends to Lipschitz functions -/
noncomputable section
namespace FEM
open Filter Topology Metric
open scoped Convolution

def bump (n : ℕ) : ContDiffBump (0 : ℝ × ℝ) :=
  ⟨1 / (n + 1) / 2, 1 / (n + 1), by positivity, half_lt_self (by positivity)⟩

variable {V : Type} [NormedAddCommGroup V] [NormedSpace ℝ V] [CompleteSpace V]

def smooth (n : ℕ) (g : ℝ × ℝ → V) : ℝ × ℝ → V := (bump n).normed volume ⋆[ContinuousLinearMap.lsmul ℝ ℝ, volume] g

lemma smooth_props {g : ℝ × ℝ → V} (hg : AEStronglyMeasurable g) {C R : ℝ} (hC : ∀ p, ‖g p‖ ≤ C)
    (hR : ∀ p, R < ‖p‖ → g p = 0) : (∀ n p, ‖smooth n g p‖ ≤ 3 * C) ∧ (∀ n p, R + 1 < ‖p‖ → smooth n g p = 0) ∧
      ∀ᵐ p, Tendsto (smooth · g p) atTop (𝓝 (g p)) := by
  refine ⟨fun n p => ?_, fun n p hp => ?_, ?_⟩
  --> n : ℕ;  p : ℝ × ℝ  ⊢ ‖smooth n g p‖ ≤ 3 * C
  · have : dist (smooth n g p) (g p) ≤ C + C := (bump n).dist_normed_convolution_le hg fun q _ =>
      (dist_le_norm_add_norm ..).trans (add_le_add (hC q) (hC p))
    rw [dist_eq_norm] at this
    --> this : ‖smooth n g p - g p‖ ≤ C + C
    linarith [norm_sub_norm_le (smooth n g p) (g p), hC p]
  --> n : ℕ;  p : ℝ × ℝ;  hp : R + 1 < ‖p‖  ⊢ smooth n g p = 0
  · have h0 := hR p (by linarith)
    --> h0 : g p = 0
    refine ((bump n).normed_convolution_eq_right fun q hq => ?_).trans h0
    --> q : ℝ × ℝ;  hq : q ∈ ball p (bump n).rOut  ⊢ g q = g p
    have h1 : (bump n).rOut ≤ 1 := div_le_one_of_le₀ (by simp) (by positivity)
    rw [mem_ball', dist_eq_norm] at hq
    --> hq : ‖p - q‖ < (bump n).rOut
    rw [h0, hR q (by linarith [norm_sub_norm_le p q])]
  --> ⊢ ∀ᵐ (p : ℝ × ℝ), Tendsto (fun x => smooth x g p) atTop (𝓝 (g p))
  · exact ContDiffBump.ae_convolution_tendsto_right_of_locallyIntegrable (φ := bump) (K := 2)
      tendsto_one_div_add_atTop_nhds_zero_nat (.of_forall fun n => le_of_eq (by simp only [bump]; /-> n : ℕ  ⊢ 1 / (↑n + 1) = 2 * (1 / (↑n + 1) / 2) -/ ring))
      ((memLp_top_of_bound hg C (.of_forall hC)).locallyIntegrable le_top)

lemma smooth_fderiv {ψ : ℝ × ℝ → ℝ} {K} (hψ : LipschitzWith K ψ) (n p) :
    fderiv ℝ (smooth n ψ) p = smooth n (fderiv ℝ ψ) p := by
  have c1 := hψ.continuous
  --> c1 : Continuous ψ
  have c2 : Continuous ((bump n).normed volume) := (bump n).continuous_normed
  refine HasFDerivAt.fderiv (hasFDerivAt_integral_of_dominated_loc_of_lip' (s := Set.univ) (μ := volume)
    (F := fun x t => (bump n).normed volume t * ψ (x - t)) (F' := fun t => (bump n).normed volume t • fderiv ℝ ψ (p - t))
    (bound := fun t => (bump n).normed volume t * K) univ_mem (fun x _ => by fun_prop) ?_ ?_ ?_ ?_ ?_).2
  --> ⊢ Integrable (fun t => (bump n).normed volume t * ψ (p - t)) volume
  · exact Continuous.integrable_of_hasCompactSupport (by fun_prop) (bump n).hasCompactSupport_normed.mul_right
  --> ⊢ AEStronglyMeasurable (fun t => (bump n).normed volume t • fderiv ℝ ψ (p - t)) volume
  · exact c2.aestronglyMeasurable.smul ((measurable_fderiv ℝ ψ).comp (measurable_const.sub measurable_id)).aestronglyMeasurable
  --> ⊢ ∀ᵐ (a : ℝ × ℝ), ∀ x ∈ Set.univ, ‖(bump n).normed volume a * ψ (x - a) - (bump n).normed volume a * ψ (p - a)‖ ≤ (bump n).normed volume a * ↑K * ‖x - p‖
  · refine .of_forall fun t x _ => ?_
    --> t x : ℝ × ℝ;  x✝ : x ∈ Set.univ
    --> ⊢ ‖(bump n).normed volume t * ψ (x - t) - (bump n).normed volume t * ψ (p - t)‖ ≤ (bump n).normed volume t * ↑K * ‖x - p‖
    rw [← mul_sub, norm_mul, Real.norm_of_nonneg ((bump n).nonneg_normed t), mul_assoc]
    --> ⊢ (bump n).normed volume t * ‖ψ (x - t) - ψ (p - t)‖ ≤ (bump n).normed volume t * (↑K * ‖x - p‖)
    exact mul_le_mul_of_nonneg_left (by simpa using hψ.norm_sub_le (x - t) (p - t)) ((bump n).nonneg_normed t)
  --> ⊢ Integrable (fun t => (bump n).normed volume t * ↑K) volume
  · exact (bump n).integrable_normed.mul_const _
  --> ⊢ ∀ᵐ (a : ℝ × ℝ), HasFDerivAt (fun x => (bump n).normed volume a * ψ (x - a)) ((bump n).normed volume a • fderiv ℝ ψ (p - a)) p
  · filter_upwards [(quasiMeasurePreserving_sub_left volume p).ae (hψ.ae_differentiableAt (μ := volume))] with t ht
    --> t : ℝ × ℝ;  ht : DifferentiableAt ℝ ψ (p - t)
    --> ⊢ HasFDerivAt (fun x => (bump n).normed volume t * ψ (x - t)) ((bump n).normed volume t • fderiv ℝ ψ (p - t)) p
    exact ((hasFDerivAt_comp_sub t).2 ht.hasFDerivAt).const_mul _

/-- A continuous function of the point, the value and the derivative, which vanishes where the last two do. -/
lemma jet_limit {ψ : ℝ × ℝ → ℝ} {K} (hψ : LipschitzWith K ψ) (hs : HasCompactSupport ψ)
    (Φ : (ℝ × ℝ) × ℝ × (ℝ × ℝ →L[ℝ] ℝ) → ℝ) (hΦ : Continuous Φ) (h0 : ∀ p, Φ (p, 0, 0) = 0) :
    Integrable (fun p => Φ (p, ψ p, fderiv ℝ ψ p)) ∧
      Tendsto (fun n => ∫ p, Φ (p, smooth n ψ p, fderiv ℝ (smooth n ψ) p)) atTop (𝓝 (∫ p, Φ (p, ψ p, fderiv ℝ ψ p))) := by
  obtain ⟨C, hC⟩ := hs.exists_bound_of_continuous hψ.continuous
  --> C : ℝ;  hC : ∀ (x : ℝ × ℝ), ‖ψ x‖ ≤ C
  obtain ⟨R, hR⟩ := hs.isCompact.isBounded.exists_norm_le
  --> R : ℝ;  hR : ∀ x ∈ tsupport ψ, ‖x‖ ≤ R
  have hK (p) : ‖fderiv ℝ ψ p‖ ≤ K := norm_fderiv_le_of_lipschitz ℝ hψ
  have z1 (p) (h : R < ‖p‖) : ψ p = 0 := image_eq_zero_of_notMem_tsupport fun hp => h.not_ge (hR p hp)
  have z2 (p) (h : R < ‖p‖) : fderiv ℝ ψ p = 0 := fderiv_of_notMem_tsupport ℝ fun hp => h.not_ge (hR p hp)
  obtain ⟨a1, a2, a3⟩ := smooth_props hψ.continuous.aestronglyMeasurable hC z1
  --> a1 : ∀ (n : ℕ) (p : ℝ × ℝ), ‖smooth n ψ p‖ ≤ 3 * C
  --> a2 : ∀ (n : ℕ) (p : ℝ × ℝ), R + 1 < ‖p‖ → smooth n ψ p = 0
  --> a3 : ∀ᵐ (p : ℝ × ℝ), Tendsto (fun x => smooth x ψ p) atTop (𝓝 (ψ p))
  obtain ⟨b1, b2, b3⟩ := smooth_props (measurable_fderiv ℝ ψ).aestronglyMeasurable hK z2
  --> b1 : ∀ (n : ℕ) (p : ℝ × ℝ), ‖smooth n (fderiv ℝ ψ) p‖ ≤ 3 * ↑K
  --> b2 : ∀ (n : ℕ) (p : ℝ × ℝ), R + 1 < ‖p‖ → smooth n (fderiv ℝ ψ) p = 0
  --> b3 : ∀ᵐ (p : ℝ × ℝ), Tendsto (fun x => smooth x (fderiv ℝ ψ) p) atTop (𝓝 (fderiv ℝ ψ p))
  simp only [← smooth_fderiv hψ] at b1 b2 b3
  --> b1 : ∀ (n : ℕ) (p : ℝ × ℝ), ‖fderiv ℝ (smooth n ψ) p‖ ≤ 3 * ↑K
  --> b2 : ∀ (n : ℕ) (p : ℝ × ℝ), R + 1 < ‖p‖ → fderiv ℝ (smooth n ψ) p = 0
  --> b3 : ∀ᵐ (p : ℝ × ℝ), Tendsto (fun x => fderiv ℝ (smooth x ψ) p) atTop (𝓝 (fderiv ℝ ψ p))
  obtain ⟨B, hB⟩ := ((isCompact_closedBall 0 (R + 1)).prod ((isCompact_closedBall 0 (3 * C)).prod
    (isCompact_closedBall 0 (3 * K)))).exists_bound_of_continuousOn hΦ.continuousOn
  --> B : ℝ;  hB : ∀ x ∈ closedBall 0 (R + 1) ×ˢ closedBall 0 (3 * C) ×ˢ closedBall 0 (3 * ↑K), ‖Φ x‖ ≤ B
  have dom (p a L) (h1 : ‖a‖ ≤ 3 * C) (h2 : ‖L‖ ≤ 3 * K) (h3 : R + 1 < ‖p‖ → a = 0 ∧ L = 0) :
      ‖Φ (p, a, L)‖ ≤ (closedBall 0 (R + 1)).indicator (fun _ => B) p := by
    by_cases hp : p ∈ closedBall 0 (R + 1)
    --> hp : p ∈ closedBall 0 (R + 1)
    · rw [Set.indicator_of_mem hp]
      --> ⊢ ‖Φ (p, a, L)‖ ≤ B
      exact hB _ ⟨hp, mem_closedBall_zero_iff.2 h1, mem_closedBall_zero_iff.2 h2⟩
    --> hp : p ∉ closedBall 0 (R + 1)
    · obtain ⟨rfl, rfl⟩ := h3 (by simpa using hp)
      --> h1 : ‖0‖ ≤ 3 * C;  h2 : ‖0‖ ≤ 3 * ↑K;  h3 : R + 1 < ‖p‖ → 0 = 0 ∧ 0 = 0
      --> ⊢ ‖Φ (p, 0, 0)‖ ≤ (closedBall 0 (R + 1)).indicator (fun x => B) p
      rw [Set.indicator_of_notMem hp, h0, norm_zero]
  --> dom : ∀ (p : ℝ × ℝ) (a : ℝ) (L : ℝ × ℝ →L[ℝ] ℝ), ‖a‖ ≤ 3 * C → ‖L‖ ≤ 3 * ↑K → (R + 1 < ‖p‖ → a = 0 ∧ L = 0) → ‖Φ (p, a, L)‖ ≤ (closedBall 0 (R + 1)).indicator (fun x => B) p
  have int : Integrable ((closedBall (0 : ℝ × ℝ) (R + 1)).indicator fun _ => B) :=
    (integrable_indicator_iff measurableSet_closedBall).2 (continuousOn_const.integrableOn_compact (isCompact_closedBall ..))
  --> int : Integrable ((closedBall 0 (R + 1)).indicator fun x => B) volume
  have meas {f : ℝ × ℝ → ℝ} (hf : Continuous f) : AEStronglyMeasurable fun p => Φ (p, f p, fderiv ℝ f p) :=
    hΦ.comp_aestronglyMeasurable (aestronglyMeasurable_id.prodMk
      (hf.aestronglyMeasurable.prodMk (measurable_fderiv ℝ f).aestronglyMeasurable))
  refine ⟨int.mono' (meas hψ.continuous) (.of_forall fun p => dom _ _ _ (by linarith [hC p, norm_nonneg (ψ p)])
    (by linarith [hK p, K.coe_nonneg]) fun h => ⟨z1 p (by linarith), z2 p (by linarith)⟩), ?_⟩
  --> ⊢ Tendsto (fun n => ∫ (p : ℝ × ℝ), Φ (p, smooth n ψ p, fderiv ℝ (smooth n ψ) p)) atTop (𝓝 (∫ (p : ℝ × ℝ), Φ (p, ψ p, fderiv ℝ ψ p)))
  refine tendsto_integral_of_dominated_convergence _ (fun n => meas ?_) int
    (fun n => .of_forall fun p => dom _ _ _ (a1 n p) (b1 n p) fun h => ⟨a2 n p h, b2 n p h⟩) ?_
  --> n : ℕ  ⊢ Continuous (smooth n ψ)
  · exact (bump n).hasCompactSupport_normed.continuous_convolution_left _ (bump n).continuous_normed
      hψ.continuous.locallyIntegrable
  --> ⊢ ∀ᵐ (a : ℝ × ℝ), Tendsto (fun n => Φ (a, smooth n ψ a, fderiv ℝ (smooth n ψ) a)) atTop (𝓝 (Φ (a, ψ a, fderiv ℝ ψ a)))
  · filter_upwards [a3, b3] with p h1 h2
    --> p : ℝ × ℝ;  h1 : Tendsto (fun x => smooth x ψ p) atTop (𝓝 (ψ p))
    --> h2 : Tendsto (fun x => fderiv ℝ (smooth x ψ) p) atTop (𝓝 (fderiv ℝ ψ p))
    --> ⊢ Tendsto (fun n => Φ (p, smooth n ψ p, fderiv ℝ (smooth n ψ) p)) atTop (𝓝 (Φ (p, ψ p, fderiv ℝ ψ p)))
    exact (hΦ.tendsto _).comp (tendsto_const_nhds.prodMk_nhds (h1.prodMk_nhds h2))

lemma claim_lipschitz {E : ℝ} (h : Claim E) {ψ : ℝ × ℝ → ℝ} {K} (hψ : LipschitzWith K ψ) (hs : HasCompactSupport ψ) :
    Integrable (full E ψ) ∧ 0 ≤ ∫ p, full E ψ p := by
  obtain ⟨h1, h2⟩ := jet_limit hψ hs (fun q => (q.2.2 (1, 0) ^ 2 + q.2.2 (0, 1) ^ 2) / 2 + (potential q.1 - E) * q.2.1 ^ 2)
    (by fun_prop) (by simp)
  --> h1 : Integrable (fun p => ((p, ψ p, fderiv ℝ ψ p).2.2 (1, 0) ^ 2 + (p, ψ p, fderiv ℝ ψ p).2.2 (0, 1) ^ 2) / 2 + (potential (p, ψ p, fderiv ℝ ψ p).1 - E) * (p, ψ p, fderiv ℝ ψ p).2.1 ^ 2) volume
  exact ⟨h1, ge_of_tendsto' h2 fun n => (claim_iff E).1 h (smooth n ψ)
    ((bump n).hasCompactSupport_normed.contDiff_convolution_left _ (bump n).contDiff_normed hψ.continuous.locallyIntegrable)
    ((bump n).hasCompactSupport_normed.convolution _ hs)⟩

end FEM
end
/-! # The upper bound: the energy of a continuous finite element function -/
noncomputable section
namespace FEM
open Finset Numerics

/-- The shape functions. -/
def Bf (c : ℕ) (x : ℝ) : ℝ := if c < 2 then (1 + (2 * c - 1) * x) / 2 else P c x - P (c - 2) x

def toLeg (b : ℕ → ℝ) (n : ℕ) : ℝ := (if 2 ≤ n then b n else (b 1 + (1 - 2 * n) * b 0) / 2) - b (n + 2)
def toDer (b : ℕ → ℝ) (n : ℕ) : ℝ := if n = 0 then (b 1 - b 0) / 2 else (2 * n + 1) * b (n + 1)

lemma shapes_eq {p} (hp : 2 ≤ p) {b : ℕ → ℝ} (h : ∀ c, p ≤ c → b c = 0) (x) : ∑ c ∈ range p, b c * Bf c x = poly p (toLeg b) x := by
  obtain ⟨q, rfl⟩ := Nat.exists_eq_add_of_le' hp
  --> q : ℕ;  hp : 2 ≤ q + 2;  h : ∀ (c : ℕ), q + 2 ≤ c → b c = 0
  --> ⊢ ∑ c ∈ range (q + 2), b c * Bf c x = (poly (q + 2) (toLeg b)) x
  simp only [poly_apply, toLeg, sub_mul _ (b _), sum_sub_distrib]
  --> ⊢ ∑ c ∈ range (q + 2), b c * Bf c x = ∑ x_1 ∈ range (q + 2), (if 2 ≤ x_1 then b x_1 else (b 1 + (1 - 2 * ↑x_1) * b 0) / 2) * (P x_1) x - ∑ x_1 ∈ range (q + 2), b (x_1 + 2) * (P x_1) x
  rw [← sum_extend (F := fun n => b (n + 2) * P n x) (q.le_add_right 2) fun n _ _ => by rw [h _ (by omega), zero_mul]]
  --> ⊢ ∑ c ∈ range (q + 2), b c * Bf c x = … - ∑ b_1 ∈ range q, b (b_1 + 2) * (P b_1) x
  simp [sum_two, Bf, mul_sub, P_succ 0]; /-> ⊢ b 0 * ((1 + -x) / 2) + b 1 * ((1 + (2 - 1) * x) / 2) + (∑ x_1 ∈ range q, b (x_1 + 2) * (P (x_1 + 2)) x - ∑ x_1 ∈ range q, b (x_1 + 2) * (P x_1) x) = (b 1 + b 0) / 2 + (b 1 + (1 - 2) * b 0) / 2 * x + ∑ x_1 ∈ range q, b (x_1 + 2) * (P (x_1 + 2)) x - … -/ ring

lemma shapes_deriv {p} (hp : 2 ≤ p) {b : ℕ → ℝ} (h : ∀ c, p ≤ c → b c = 0) (x) :
    HasDerivAt (fun x => poly p (toLeg b) x) (poly p (toDer b) x) x := by
  simp only [← shapes_eq hp h]
  --> ⊢ HasDerivAt (fun x => ∑ c ∈ range p, b c * Bf c x) ((poly p (toDer b)) x) x
  have (c : ℕ) : HasDerivAt (fun x => Bf c x) (if c < 2 then (2 * c - 1) * 1 / 2 else D c x - D (c - 2) x) x := by
    unfold Bf; split_ifs
    --> h✝ : c < 2  ⊢ HasDerivAt (fun x => (1 + (2 * ↑c - 1) * x) / 2) ((2 * ↑c - 1) * 1 / 2) x
    exacts [(((hasDerivAt_id' x).const_mul _).const_add 1).div_const 2, (P_derivs c x).1.fun_sub (P_derivs _ x).1]
  refine (HasDerivAt.fun_sum fun c _ => (this c).const_mul (b c)).congr_deriv ?_
  --> ⊢ (∑ i ∈ range p, b i * if i < 2 then (2 * ↑i - 1) * 1 / 2 else (D i) x - (D (i - 2)) x) = (poly p (toDer b)) x
  obtain ⟨q, rfl⟩ := Nat.exists_eq_add_of_le' hp
  --> q : ℕ;  hp : 2 ≤ q + 2;  h : ∀ (c : ℕ), q + 2 ≤ c → b c = 0
  --> ⊢ (∑ i ∈ range (q + 2), …) = (poly (q + 2) (toDer b)) x
  rw [sum_two, poly_apply, sum_range_succ, sum_range_succ', add_comm, add_assoc]
  --> ⊢ (∑ i ∈ range q, b (i + 2) * if i + 2 < 2 then (2 * ↑(i + 2) - 1) * 1 / 2 else (D (i + 2)) x - (D (i + 2 - 2)) x) + ((b 0 * if 0 < 2 then (2 * ↑0 - 1) * 1 / 2 else (D 0) x - (D (0 - 2)) x) + b 1 * if 1 < 2 then (2 * ↑1 - 1) * 1 / 2 else (D 1) x - (D (1 - 2)) x) = ∑ k ∈ range q, toDer b (k + 1) * (P (k + 1)) x + (toDer b 0 * (P 0) x + toDer b (q + 1) * (P (q + 1)) x)
  congr 1
  --> ⊢ (∑ i ∈ range q, b (i + 2) * if i + 2 < 2 then (2 * ↑(i + 2) - 1) * 1 / 2 else (D (i + 2)) x - (D (i + 2 - 2)) x) = ∑ k ∈ range q, toDer b (k + 1) * (P (k + 1)) x
  · exact sum_congr rfl fun n _ => by simp [toDer, D_add_two]; /-> n : ℕ;  x✝ : n ∈ range q  ⊢ b (n + 2) * ((2 * ↑n + 3) * (P (n + 1)) x) = (2 * (↑n + 1) + 1) * b (n + 1 + 1) * (P (n + 1)) x -/ ring
  --> ⊢ … = toDer b 0 * (P 0) x + toDer b (q + 1) * (P (q + 1)) x
  · simp [toDer, h _ le_rfl]; /-> ⊢ b 0 * (-1 / 2) + b 1 * ((2 - 1) / 2) = (b 1 - b 0) / 2 -/ ring

def tap (m i : ℕ) (A : ℕ → ℝ) (n : ℕ) : ℝ := tapered m i n (A (n - 1)) (A n) (A (n + 1))

lemma poly_tap (m i) {p} {A : ℕ → ℝ} (h : ∀ n, p ≤ n + 1 → A n = 0) (x) : poly p (tap m i A) x = (1 - bend m i * x) * poly p A x := by
  cases p with
  --> h : ∀ (n : ℕ), 0 ≤ n + 1 → A n = 0  ⊢ (poly 0 (tap m i A)) x = (1 - bend m i * x) * (poly 0 A) x
  | zero => simp [poly]
  | succ p =>
    --> h : ∀ (n : ℕ), p + 1 ≤ n + 1 → A n = 0
    --> ⊢ (poly (p + 1) (tap m i A)) x = (1 - bend m i * x) * (poly (p + 1) A) x
    have h1 : ∑ n ∈ range (p + 1), ladder n 0 * A (n - 1) * P n x = ∑ n ∈ range (p + 1), (n + 1) / (2 * n + 1) * A n * P (n + 1) x := by
      rw [sum_range_succ', sum_range_succ]; /-> ⊢ ∑ k ∈ range p, ladder (k + 1) 0 * A (k + 1 - 1) * (P (k + 1)) x + ladder 0 0 * A (0 - 1) * (P 0) x = ∑ x_1 ∈ range p, (↑x_1 + 1) / (2 * ↑x_1 + 1) * A x_1 * (P (x_1 + 1)) x + (↑p + 1) / (2 * ↑p + 1) * A p * (P (p + 1)) x -/ simp [ladder, h p le_rfl, show ∀ n : ℝ, 2 * (n + 1) - 1 = 2 * n + 1 from fun _ => by ring]
    have h2 : ∑ n ∈ range (p + 1), ladder n 1 * A (n + 1) * P n x = ∑ n ∈ range (p + 1), n / (2 * n + 1) * A n * P (n - 1) x := by
      rw [sum_range_succ, sum_range_succ']; /-> ⊢ ∑ x_1 ∈ range p, ladder x_1 1 * A (x_1 + 1) * (P x_1) x + ladder p 1 * A (p + 1) * (P p) x = ∑ k ∈ range p, ↑(k + 1) / (2 * ↑(k + 1) + 1) * A (k + 1) * (P (k + 1 - 1)) x + ↑0 / (2 * ↑0 + 1) * A 0 * (P (0 - 1)) x -/ simp [ladder, h (p + 1) (by omega), show ∀ n : ℝ, 2 * (n + 1) + 1 = 2 * n + 3 from fun _ => by ring]
    trans poly (p + 1) A x - bend m i * (∑ n ∈ range (p + 1), ladder n 0 * A (n - 1) * P n x + ∑ n ∈ range (p + 1), ladder n 1 * A (n + 1) * P n x)
    --> ⊢ (poly (p + 1) (tap m i A)) x = (poly (p + 1) A) x - bend m i * (∑ n ∈ range (p + 1), ladder n 0 * A (n - 1) * (P n) x + ∑ n ∈ range (p + 1), ladder n 1 * A (n + 1) * (P n) x)
    · simp only [poly_apply, ← sum_add_distrib, mul_sum, ← sum_sub_distrib]
      --> ⊢ ∑ n ∈ range (p + 1), tap m i A n * (P n) x = ∑ x_1 ∈ range (p + 1), (A x_1 * (P x_1) x - bend m i * (ladder x_1 0 * A (x_1 - 1) * (P x_1) x + ladder x_1 1 * A (x_1 + 1) * (P x_1) x))
      exact sum_congr rfl fun n _ => by rw [tap, tapered]; /-> n : ℕ;  x✝ : n ∈ range (p + 1)  ⊢ (A n - bend m i * (ladder n 0 * A (n - 1) + ladder n 1 * A (n + 1))) * (P n) x = A n * (P n) x - bend m i * (ladder n 0 * A (n - 1) * (P n) x + ladder n 1 * A (n + 1) * (P n) x) -/ ring
    --> ⊢ (poly (p + 1) A) x - bend m i * (∑ n ∈ range (p + 1), ladder n 0 * A (n - 1) * (P n) x + ∑ n ∈ range (p + 1), ladder n 1 * A (n + 1) * (P n) x) = …
    · rw [h1, h2]
      --> ⊢ (poly (p + 1) A) x - bend m i * (∑ n ∈ range (p + 1), (↑n + 1) / (2 * ↑n + 1) * A n * (P (n + 1)) x + ∑ n ∈ range (p + 1), ↑n / (2 * ↑n + 1) * A n * (P (n - 1)) x) = …
      simp only [poly_apply, ← sum_add_distrib, mul_sum, ← sum_sub_distrib]
      --> ⊢ ∑ x_1 ∈ range (p + 1), (A x_1 * (P x_1) x - bend m i * ((↑x_1 + 1) / (2 * ↑x_1 + 1) * A x_1 * (P (x_1 + 1)) x + ↑x_1 / (2 * ↑x_1 + 1) * A x_1 * (P (x_1 - 1)) x)) = ∑ i_1 ∈ range (p + 1), (1 - bend m i * x) * (A i_1 * (P i_1) x)
      exact sum_congr rfl fun n _ => by field_simp; /-> n : ℕ;  x✝ : n ∈ range (p + 1)  ⊢ A n * ((P n) x * (↑n * 2 + 1) - bend m i * ((↑n + 1) * (P (n + 1)) x + ↑n * (P (n - 1)) x)) = A n * (P n) x * (↑n * 2 + 1) * (1 - bend m i * x) -/ linear_combination A n * bend m i * x_mul_P n x

/-- The derivative of a finite element function. -/
lemma mapped_deriv (m i) {p} (hp : 3 ≤ p) {b : ℕ → ℝ} (h : ∀ c, p ≤ c + 1 → b c = 0) (x) :
    ∃ d, HasDerivAt (fun x => (1 - bend m i * x) * poly p (toLeg b) x) d x ∧
      poly p (tap m i fun n => tap m i (toDer b) n - bend m i * toLeg b n) x = (1 - bend m i * x) * d := by
  have z1 (n) (hn : p ≤ n + 2) : toDer b n = 0 := by rw [toDer, if_neg (by omega), h _ hn, mul_zero]
  refine ⟨_, (((hasDerivAt_id' x).const_mul _).const_sub 1).fun_mul (shapes_deriv (by omega) (fun c _ => h c (by omega)) x), ?_⟩
  --> ⊢ … = (1 - bend m i * x) * (-(bend m i * 1) * (poly p (toLeg b)) x + (1 - bend m i * x) * (poly p (toDer b)) x)
  rw [poly_tap m i fun n hn => by
    --> n : ℕ;  hn : p ≤ n + 1  ⊢ tap m i (toDer b) n - bend m i * toLeg b n = 0
    simp [tap, tapered, z1 (n - 1) (by omega), z1 n (by omega), z1 (n + 1) (by omega), toLeg, show 2 ≤ n by omega, h n hn, h (n + 2) (by omega)],
    ← poly_tap m i (A := toDer b) fun n _ => z1 n (by omega)]
  --> ⊢ (1 - bend m i * x) * (poly p …) x = (1 - bend m i * x) * (… + (poly p (tap m i (toDer b))) x)
  congr 1
  --> ⊢ … = … + (poly p (tap m i (toDer b))) x
  simp only [poly_apply, sub_mul, sum_sub_distrib, mul_assoc, ← mul_sum]; /-> ⊢ ∑ x_1 ∈ range p, tap m i (toDer b) x_1 * (P x_1) x - bend m i * ∑ i ∈ range p, toLeg b i * (P i) x = -(bend m i * 1) * ∑ n ∈ range p, toLeg b n * (P n) x + ∑ n ∈ range p, tap m i (toDer b) n * (P n) x -/ ring

def poly2 (p q : ℕ) (A : ℕ → ℕ → ℝ) : C2 := ∑ l ∈ range q, tens (poly p (A · l)) (P l)

lemma poly2_apply (p q A z) : poly2 p q A z = ∑ l ∈ range q, poly p (A · l) z.1 * P l z.2 := by simp [poly2]

lemma DX_poly2 (m i q) {p} (hp : 3 ≤ p) {b : ℕ → ℕ → ℝ} (h : ∀ l c, p ≤ c + 1 → b l c = 0) :
    DX (bend m i) (poly2 p q fun n l => toLeg (b l) n)
      (poly2 p q fun n l => tap m i (fun n => tap m i (toDer (b l)) n - bend m i * toLeg (b l) n) n) := fun y x _ => by
  --> ⊢ ∃ d, HasDerivAt (fun x => (1 - bend m i * x) * (poly2 p q fun n l => toLeg (b l) n) (x, y)) d x ∧ (poly2 p q fun n l => tap m i (fun n => tap m i (toDer (b l)) n - bend m i * toLeg (b l) n) n) (x, y) = (1 - bend m i * x) * d
  choose d h1 h2 using fun l => mapped_deriv m i hp (h l) x
  --> d : ℕ → ℝ
  --> h1 : ∀ (l : ℕ), HasDerivAt (fun x => (1 - bend m i * x) * (poly p (toLeg (b l))) x) (d l) x
  --> h2 : ∀ (l : ℕ), (poly p (tap m i fun n => tap m i (toDer (b l)) n - bend m i * toLeg (b l) n)) x = (1 - bend m i * x) * d l
  simp only [poly2_apply, mul_sum, ← mul_assoc]
  --> ⊢ ∃ d, HasDerivAt (fun x => ∑ x_1 ∈ range q, (1 - bend m i * x) * (poly p fun x => toLeg (b x_1) x) x * (P x_1) y) d x ∧ ∑ x_1 ∈ range q, (poly p fun x => tap m i (fun n => tap m i (toDer (b x_1)) n - bend m i * toLeg (b x_1) n) x) x * (P x_1) y = (1 - bend m i * x) * d
  exact ⟨_, HasDerivAt.fun_sum fun l _ => (h1 l).mul_const _, by simp only [h2, mul_sum, mul_assoc]⟩

lemma sw_poly2 (p q A) : sw (poly2 p q A) = poly2 q p fun l n => A n l := by
  ext z; simp only [sw_apply, poly2_apply, poly_apply, sum_mul, Prod.swap]
  --> z : ℝ × ℝ
  --> ⊢ ∑ x ∈ range q, ∑ i ∈ range p, A i x * (P i) z.2 * (P x) z.1 = ∑ x ∈ range p, ∑ i ∈ range q, A x i * (P i) z.1 * (P x) z.2
  rw [sum_comm]; /-> ⊢ ∑ y ∈ range p, ∑ x ∈ range q, A y x * (P y) z.2 * (P x) z.1 = … -/ exact sum_congr rfl fun _ _ => sum_congr rfl fun _ _ => by ring

lemma slice_poly2 (p q A x) : slice (poly2 p q A) x = poly q fun l => poly p (A · l) x := by
  ext y; /-> y : ℝ  ⊢ (slice (poly2 p q A) x) y = (poly q fun l => (poly p fun x => A x l) x) y -/ rw [slice_apply, poly2_apply, poly_apply]

lemma pv_poly (m i c a) : pv m i (poly (deg m i) c) a = poly (deg m i) c (gx m i a) := by
  simp only [pv, poly_apply]; /-> ⊢ ∑ n ∈ range (deg m i), c1 (poly (deg m i) c) n * (P n) (gx m i a) = ∑ n ∈ range (deg m i), c n * (P n) (gx m i a) -/ exact sum_congr rfl fun n hn => by rw [c1_poly, if_pos (mem_range.1 hn)]

lemma rowf_poly2 (m j p A b) : rowf m j (poly2 p (deg m j) A) b = poly p fun n => poly (deg m j) (A n) (gx m j b) := by
  ext x
  --> x : ℝ  ⊢ (rowf m j (poly2 p (deg m j) A) b) x = (poly p fun n => (poly (deg m j) (A n)) (gx m j b)) x
  rw [rowf_apply, slice_poly2, pv_poly, ← slice_poly2, ← slice_poly2 _ _ fun l n => A n l, ← sw_poly2 _ _ A]; /-> ⊢ (slice (poly2 p (deg m j) A) x) (gx m j b) = (slice (sw (poly2 p (deg m j) A)) (gx m j b)) x -/ rfl

lemma norm_poly2 (p q A) : av2 (poly2 p q A * poly2 p q A) = ∑ n ∈ range p, ∑ l ∈ range q, A n l ^ 2 / (2 * l + 1) / (2 * n + 1) := by
  have : avy (poly2 p q A * poly2 p q A) = ∑ l ∈ range q, (1 / (2 * l + 1) : ℝ) • (poly p (A · l) * poly p (A · l)) := by
    ext x
    --> x : ℝ  ⊢ (avy (poly2 p q A * poly2 p q A)) x = (∑ l ∈ range q, …) x
    change av (slice (poly2 p q A) x * slice (poly2 p q A) x) = _
    --> ⊢ av (slice (poly2 p q A) x * slice (poly2 p q A) x) = …
    simp [slice_poly2, norm_poly, sq, div_eq_inv_mul]
  rw [← av_avy, this, sum_comm]
  --> ⊢ av (∑ l ∈ range q, (1 / (2 * ↑l + 1)) • ((poly p fun x => A x l) * poly p fun x => A x l)) = ∑ y ∈ range q, ∑ x ∈ range p, A x y ^ 2 / (2 * ↑y + 1) / (2 * ↑x + 1)
  simp only [map_sum, map_smul, norm_poly, smul_eq_mul, mul_sum]
  --> ⊢ ∑ x ∈ range q, ∑ i ∈ range p, 1 / (2 * ↑x + 1) * (A i x ^ 2 / (2 * ↑i + 1)) = …
  exact sum_congr rfl fun _ _ => sum_congr rfl fun _ _ => by ring

lemma modes_poly2 (M : MeshFacts) {m j} (hm : m < 2) (hj : j < cells m) (p r) (w : ℕ → ℝ) (A : ℕ → ℕ → ℝ) :
    ∑ n ∈ range p, ∑ l ∈ range (deg m j), (w n - 2 * tiny * |w n|) * A n l ^ 2 / (2 * l + 1) / (2 * n + 1) ≤
      ∑ b ∈ range (deg m j), gw m j b * ∑ n ∈ range (p + r), w n * en (rowf m j (poly2 p (deg m j) A) b) n := by
  simp only [rowf_poly2, sum_range_add, en, c1_poly, show ∀ n, ¬p + n < p by omega, if_false, sq (0:ℝ), mul_zero, zero_div,
    sum_const_zero, add_zero, mul_sum]
  --> ⊢ … ≤ ∑ x ∈ range (deg m j), ∑ i ∈ range p, gw m j x * (w i * ((if i < p then (poly (deg m j) (A i)) (gx m j x) else 0) ^ 2 / (2 * ↑i + 1)))
  rw [sum_comm (s := range (deg m j))]
  --> ⊢ … ≤ ∑ y ∈ range p, ∑ x ∈ range (deg m j), gw m j x * (w y * ((if y < p then (poly (deg m j) (A y)) (gx m j x) else 0) ^ 2 / (2 * ↑y + 1)))
  refine sum_le_sum fun n hn => ?_
  --> n : ℕ;  hn : n ∈ range p
  --> ⊢ … ≤ ∑ x ∈ range (deg m j), gw m j x * (w n * ((if n < p then (poly (deg m j) (A n)) (gx m j x) else 0) ^ 2 / (2 * ↑n + 1)))
  rw [mem_range] at hn
  --> hn : n < p
  obtain ⟨q0, q1⟩ := quad_square M hm hj (A n)
  --> q0 : ∑ a ∈ range (deg m j), gw m j a * (poly (deg m j) (A n)) (gx m j a) ^ 2 ≤ ∑ n_1 ∈ range (deg m j), A n n_1 ^ 2 / (2 * ↑n_1 + 1)
  --> q1 : (1 - 2 * tiny) * ∑ n_1 ∈ range (deg m j), A n n_1 ^ 2 / (2 * ↑n_1 + 1) ≤ ∑ a ∈ range (deg m j), gw m j a * (poly (deg m j) (A n)) (gx m j a) ^ 2
  have : (w n - 2 * tiny * |w n|) * ∑ l ∈ range (deg m j), A n l ^ 2 / (2 * l + 1) ≤
      w n * ∑ b ∈ range (deg m j), gw m j b * poly (deg m j) (A n) (gx m j b) ^ 2 := by
    linarith [mul_le_mul_of_nonneg_right (le_abs_self (w n)) (sub_nonneg.2 q0), mul_le_mul_of_nonneg_left q1 (abs_nonneg (w n))]
  have := div_le_div_of_nonneg_right this (show (0:ℝ) ≤ 2 * n + 1 by positivity)
  --> this : ((w n - 2 * tiny * |w n|) * …) / (2 * ↑n + 1) ≤ (w n * …) / (2 * ↑n + 1)
  simp only [mul_sum, sum_div, if_pos hn] at this ⊢
  --> this : ∑ i ∈ range (deg m j), (w n - 2 * tiny * |w n|) * (A n i ^ 2 / (2 * ↑i + 1)) / (2 * ↑n + 1) ≤ ∑ i ∈ range (deg m j), w n * (gw m j i * (poly (deg m j) (A n)) (gx m j i) ^ 2) / (2 * ↑n + 1)
  --> ⊢ … ≤ ∑ x ∈ range (deg m j), gw m j x * (w n * ((poly (deg m j) (A n)) (gx m j x) ^ 2 / (2 * ↑n + 1)))
  exact le_of_eq_of_le (sum_congr rfl fun _ _ => by ring) (this.trans_eq (sum_congr rfl fun _ _ => by ring))

structure UpperFacts : Prop where
  fits : ∀ k < 2, misfit k (-pairCharge k 0) (-pairCharge k 1) (-pairCharge k 2) (-ceiling) ≤ 0
  negative : 2 * sectorExcess 0 + 4 * sectorExcess 1 < 0

/-- The lower bound for the opposite potential is an upper bound on the potential energy. -/
lemma piece_energy (M : MeshFacts) (U : UpperFacts) {k i j} (hk : k < 2) (hi : i < cells 0) (hj : j < cells k)
    (hij : ¬(k = 0 ∧ i < j)) {f} (hf : ContDiff ℝ 1 f)
    (h : ∀ x y, |x| ≤ 1 → |y| ≤ 1 → f (place k i j (x, y)) =
      (1 - bend k j * y) * ((1 - bend 0 i * x) * ∑ c ∈ range (deg 0 i), (∑ d ∈ range (deg k j), coef k i j c d * Bf d y) * Bf c x)) :
    ∫ p in rect (node 0 i) (node 0 (i + 1)) (node k j) (node k (j + 1)), dens k (pairCharge k) upper f p ≤ excess k i j := by
  have p2 := ((M.nodes 0 two_pos).2.2 i hi).2.1
  --> p2 : 3 ≤ deg 0 i
  have q2 := ((M.nodes k hk).2.2 j hj).2.1
  --> q2 : 3 ≤ deg k j
  have k0 : k / 2 = 0 := by omega
  have k2 : 2 * k / 2 = k := by omega
  have z {c d} (h : deg 0 i ≤ c + 1 ∨ deg k j ≤ d + 1) : coef k i j c d = 0 := by rw [coef, if_neg hij, coefAt, if_neg (by omega)]
  have zT (l c) (h : deg 0 i ≤ c + 1) : legT k i j c l = 0 := by simp [legT, z (.inl h)]
  have zS (n d) (h : deg k j ≤ d + 1) : legS k i j d n = 0 := by simp [legS, z (.inr h)]
  obtain ⟨G, hG⟩ : ∃ G, G = poly2 (deg 0 i) (deg k j) (gradS k i j) := ⟨_, rfl⟩
  obtain ⟨H, hH⟩ : ∃ H, H = poly2 (deg 0 i) (deg k j) (gradT k i j) := ⟨_, rfl⟩
  obtain ⟨F, hF⟩ : ∃ F, F = poly2 (deg 0 i) (deg k j) (legBoth k i j) := ⟨_, rfl⟩
  have both (n l : ℕ) : legBoth k i j n l = toLeg (legT k i j · l) n := rfl
  have val (x y) : F (x, y) = ∑ c ∈ range (deg 0 i), (∑ d ∈ range (deg k j), coef k i j c d * Bf d y) * Bf c x := by
    simp only [hF, poly2_apply, both, ← shapes_eq (Nat.le_of_succ_le p2) fun c hc => zT _ c (Nat.le_succ_of_le hc),
      shapes_eq (Nat.le_of_succ_le q2) fun d hd => z (.inr (Nat.le_succ_of_le hd))]
    --> ⊢ ∑ x_1 ∈ range (deg k j), (∑ c ∈ range (deg 0 i), legT k i j c x_1 * Bf c x) * (P x_1) y = ∑ x_1 ∈ range (deg 0 i), (poly (deg k j) (toLeg fun d => coef k i j x_1 d)) y * Bf x_1 x
    simp only [poly_apply, sum_mul]
    --> ⊢ ∑ x_1 ∈ range (deg k j), ∑ i_1 ∈ range (deg 0 i), legT k i j i_1 x_1 * Bf i_1 x * (P x_1) y = ∑ x_1 ∈ range (deg 0 i), ∑ i_1 ∈ range (deg k j), toLeg (fun d => coef k i j x_1 d) i_1 * (P i_1) y * Bf x_1 x
    rw [sum_comm]; /-> ⊢ ∑ y_1 ∈ range (deg 0 i), ∑ x_1 ∈ range (deg k j), legT k i j y_1 x_1 * Bf y_1 x * (P x_1) y = … -/ exact sum_congr rfl fun _ _ => sum_congr rfl fun _ _ => mul_right_comm ..
  have pulled : Pulled k i j f F G H := by
    refine ⟨fun x y hx hy => by rw [val, h x y hx hy], ?_, ?_⟩
    --> ⊢ DX (bend 0 i) F G
    · rw [hF, hG]; /-> ⊢ DX (bend 0 i) (poly2 (deg 0 i) (deg k j) (legBoth k i j)) (poly2 (deg 0 i) (deg k j) (gradS k i j)) -/ exact DX_poly2 0 i _ p2 zT
    --> ⊢ DX (bend k j) (sw F) (sw H)
    · have (n l : ℕ) : legBoth k i j n l = toLeg (legS k i j · n) l := by simp only [both, toLeg, legT, legS]; split_ifs <;> ring
      simp only [hF, hH, sw_poly2, gradT, innerT, this]; exact DX_poly2 k j _ q2 zS
  have values (b) (hb : b ∈ range (deg k j)) (a) (ha : a ∈ range (deg 0 i)) : pv 0 i (rowf k j F b) a = value k i j (b + 2) (a + 2) := by
    have sh {m i a c} (ha : a < deg m i) (hc : c < deg m i) : shape m i (a + 2) c = Bf c (gx m i a) := by
      rw [shape, if_neg (by omega), Nat.add_sub_cancel, lv_eq ha (by omega), lv_eq ha (by omega), lv_eq ha (by omega)]
      --> ⊢ (if c < 2 then (1 + (2 * ↑c - 1) * (P 1) (gx m i a)) / 2 else (P c) (gx m i a) - (P (c - 2)) (gx m i a)) = Bf c (gx m i a)
      simp [Bf, P_succ 0]
    rw [mem_range] at ha hb
    --> hb : b < deg k j;  ha : a < deg 0 i
    rw [hF, rowf_poly2, pv_poly, ← rowf_poly2, rowf_apply, slice_poly2, pv_poly, ← slice_poly2, slice_apply, ← hF, val,
      value, if_neg (by omega)]
    --> ⊢ ∑ c ∈ range (deg 0 i), (∑ d ∈ range (deg k j), coef k i j c d * Bf d (gx k j b)) * Bf c (gx 0 i a) = ∑ c ∈ range (deg 0 i), halfValue k i j (b + 2) c * shape 0 i (a + 2) c
    refine sum_congr rfl fun c hc => ?_
    --> c : ℕ;  hc : c ∈ range (deg 0 i)
    --> ⊢ (∑ d ∈ range (deg k j), coef k i j c d * Bf d (gx k j b)) * Bf c (gx 0 i a) = halfValue k i j (b + 2) c * shape 0 i (a + 2) c
    rw [mem_range] at hc
    --> hc : c < deg 0 i
    rw [halfValue, if_neg (by omega), sh ha hc]
    --> ⊢ … = (∑ d ∈ range (deg k j), coef k i j c d * shape k j (b + 2) d) * Bf c (gx 0 i a)
    exact congrArg (· * _) (sum_congr rfl fun d hd => by rw [sh hb (mem_range.1 hd)])
  have h1 := square_bound M hk hi hj (z := (-pairCharge k ·)) (U.fits k hk) pulled.dx pulled.dy
  have h2 := modes_poly2 M hk hj (deg 0 i) 1 (kept k i) (gradS k i j)
  --> h2 : ∑ n ∈ range (deg 0 i), ∑ l ∈ range (deg k j), (kept k i n - 2 * tiny * |kept k i n|) * gradS k i j n l ^ 2 / (2 * ↑l + 1) / (2 * ↑n + 1) ≤ ∑ b ∈ range (deg k j), gw k j b * ∑ n ∈ range (deg 0 i + 1), kept k i n * en (rowf k j (poly2 (deg 0 i) (deg k j) (gradS k i j)) b) n
  have h3 := modes_poly2 M two_pos hi (deg k j) 1 (kept (2 * k) j) fun l n => gradT k i j n l
  --> h3 : ∑ n ∈ range (deg k j), ∑ l ∈ range (deg 0 i), (kept (2 * k) j n - 2 * tiny * |kept (2 * k) j n|) * gradT k i j l n ^ 2 / (2 * ↑l + 1) / (2 * ↑n + 1) ≤ ∑ b ∈ range (deg 0 i), gw 0 i b * ∑ n ∈ range (deg k j + 1), kept (2 * k) j n * en (rowf 0 i (poly2 (deg k j) (deg 0 i) fun l n => gradT k i j n l) b) n
  have h4 := modes_poly2 M hk hj (deg 0 i) 2 (mass 0 i) (legBoth k i j)
  --> h4 : ∑ n ∈ range (deg 0 i), ∑ l ∈ range (deg k j), (mass 0 i n - 2 * tiny * |mass 0 i n|) * legBoth k i j n l ^ 2 / (2 * ↑l + 1) / (2 * ↑n + 1) ≤ ∑ b ∈ range (deg k j), gw k j b * ∑ n ∈ range (deg 0 i + 2), mass 0 i n * en (rowf k j (poly2 (deg 0 i) (deg k j) (legBoth k i j)) b) n
  have h5 := modes_poly2 M two_pos hi (deg k j) 2 (mass k j) fun l n => legBoth k i j n l
  --> h5 : ∑ n ∈ range (deg k j), ∑ l ∈ range (deg 0 i), (mass k j n - 2 * tiny * |mass k j n|) * legBoth k i j l n ^ 2 / (2 * ↑l + 1) / (2 * ↑n + 1) ≤ ∑ b ∈ range (deg 0 i), gw 0 i b * ∑ n ∈ range (deg k j + 2), mass k j n * en (rowf 0 i (poly2 (deg k j) (deg 0 i) fun l n => legBoth k i j n l) b) n
  rw [← sw_poly2, sum_comm] at h3 h5
  --> h3 : ∑ y ∈ range (deg 0 i), ∑ x ∈ range (deg k j), (kept (2 * k) j x - 2 * tiny * |kept (2 * k) j x|) * gradT k i j y x ^ 2 / (2 * ↑y + 1) / (2 * ↑x + 1) ≤ ∑ b ∈ range (deg 0 i), gw 0 i b * ∑ n ∈ range (deg k j + 1), kept (2 * k) j n * en (rowf 0 i (sw (poly2 (deg 0 i) (deg k j) (gradT k i j))) b) n
  --> h5 : ∑ y ∈ range (deg 0 i), ∑ x ∈ range (deg k j), (mass k j x - 2 * tiny * |mass k j x|) * legBoth k i j y x ^ 2 / (2 * ↑y + 1) / (2 * ↑x + 1) ≤ ∑ b ∈ range (deg 0 i), gw 0 i b * ∑ n ∈ range (deg k j + 2), mass k j n * en (rowf 0 i (sw (poly2 (deg 0 i) (deg k j) (legBoth k i j))) b) n
  simp only [← hF, ← hG, ← hH] at h2 h3 h4 h5
  --> h2 : … ≤ ∑ x ∈ range (deg k j), gw k j x * ∑ x_1 ∈ range (deg 0 i + 1), kept k i x_1 * en (rowf k j G x) x_1
  --> h3 : … ≤ ∑ x ∈ range (deg 0 i), gw 0 i x * ∑ x_1 ∈ range (deg k j + 1), kept (2 * k) j x_1 * en (rowf 0 i (sw H) x) x_1
  --> h4 : … ≤ ∑ x ∈ range (deg k j), gw k j x * ∑ x_1 ∈ range (deg 0 i + 2), mass 0 i x_1 * en (rowf k j F x) x_1
  --> h5 : … ≤ ∑ x ∈ range (deg 0 i), gw 0 i x * ∑ x_1 ∈ range (deg k j + 2), mass k j x_1 * en (rowf 0 i (sw F) x) x_1
  simp only [Kin, k0, k2, mul_add (gw _ _ _), sum_add_distrib] at h1
  let A := poly2 (deg 0 i) (deg k j) fun n l => gradS k i j n l / rad 0 i
  let B := poly2 (deg 0 i) (deg k j) fun n l => gradT k i j n l / rad k j - k * (gradS k i j n l / rad 0 i)
  rw [cell_energy M hk hi hj hf _ _ pulled ((1 / 2 : ℝ) • (A * A + B * B)) fun p => by
    --> p : ℝ × ℝ
    --> ⊢ ((1 / 2) • (A * A + B * B)) p = ((G p / rad 0 i) ^ 2 + (H p / rad k j - ↑k * (G p / rad 0 i)) ^ 2) / 2
    have : A p = G p / rad 0 i ∧ B p = H p / rad k j - k * (G p / rad 0 i) := by
      simp only [A, B, hG, hH, poly2_apply, poly_apply, sum_mul, sum_div, mul_sum, ← sum_sub_distrib]
      constructor <;> exact sum_congr rfl fun _ _ => sum_congr rfl fun _ _ => by ring
    simp [this]; ring, excess, if_neg hij]
  --> ⊢ 4 * rad 0 i * rad k j * (av2 ((1 / 2) • (A * A + B * B)) + av2 (Wc k i j (pairCharge k) upper * F * F)) ≤ 4 * rad 0 i * rad k j * (∑ n ∈ range (deg 0 i), ∑ l ∈ range (deg k j), modeEnergy k i j n l + ∑ b ∈ range (deg k j), gw k j b * ∑ a ∈ range (deg 0 i), gw 0 i a * ((pointPotential k i j b a (pairCharge k 0) (pairCharge k 1) (pairCharge k 2) - ceiling + 2 * baseline) * value k i j (b + 2) (a + 2) ^ 2))
  refine mul_le_mul_of_nonneg_left ?_ (mul_pos (mul_pos four_pos (rad_pos M two_pos hi)) (rad_pos M hk hj)).le
  --> ⊢ av2 ((1 / 2) • (A * A + B * B)) + … ≤ … + …
  have e1 : ∑ n ∈ range (deg 0 i), ∑ l ∈ range (deg k j), modeEnergy k i j n l =
      av2 ((1 / 2 : ℝ) • (A * A + B * B)) + stiff k i * av2 (G * G) + stiff (2 * k) j * av2 (H * H) + (ceiling - upper) * av2 (F * F) -
      ∑ n ∈ range (deg 0 i), ∑ l ∈ range (deg k j), (mass 0 i n - 2 * tiny * |mass 0 i n|) * legBoth k i j n l ^ 2 / (2 * l + 1) / (2 * n + 1) -
      ∑ n ∈ range (deg 0 i), ∑ l ∈ range (deg k j), (mass k j l - 2 * tiny * |mass k j l|) * legBoth k i j n l ^ 2 / (2 * n + 1) / (2 * l + 1) -
      ∑ n ∈ range (deg 0 i), ∑ l ∈ range (deg k j), (kept k i n - 2 * tiny * |kept k i n|) * gradS k i j n l ^ 2 / (2 * l + 1) / (2 * n + 1) -
      ∑ n ∈ range (deg 0 i), ∑ l ∈ range (deg k j), (kept (2 * k) j l - 2 * tiny * |kept (2 * k) j l|) * gradT k i j n l ^ 2 / (2 * n + 1) / (2 * l + 1) := by
    simp only [map_smul, map_add, A, B, hF, hG, hH, norm_poly2, smul_eq_mul, mul_sum, ← sum_add_distrib, ← sum_sub_distrib]
    exact sum_congr rfl fun _ _ => sum_congr rfl fun _ _ => by simp only [modeEnergy, lost, lostMass]; /-> x✝² : x✝³ ∈ range (deg 0 i);  x✝ : x✝¹ ∈ range (deg k j)  ⊢ (long) -/ ring
  have e2 : Wc k i j (-pairCharge k ·) (-ceiling) * F * F = (ceiling - upper) • (F * F) - Wc k i j (pairCharge k) upper * F * F := by
    ext; simp [Wc, Vgap]; /-> a✝ : ℝ × ℝ  ⊢ (long) -/ ring
  rw [e2, map_sub, map_smul, smul_eq_mul, sum_congr rfl fun b hb => congrArg (gw k j b * ·) (sum_congr rfl
    (g := fun a => -(gw 0 i a * ((pointPotential k i j b a (pairCharge k 0) (pairCharge k 1) (pairCharge k 2) - ceiling +
      2 * baseline) * value k i j (b + 2) (a + 2) ^ 2))) fun a ha => by simp only [values b hb a ha, pointPotential]; ring)] at h1
  simp only [sum_neg_distrib, mul_neg] at h1
  linarith only [h1, h2, h3, h4, h5, e1]

/-- Lipschitz functions on the plane. -/
def Lip {V : Type} [PseudoEMetricSpace V] (f : ℝ × ℝ → V) : Prop := ∃ K, LipschitzWith K f

section
variable {f g : ℝ × ℝ → ℝ}
lemma Lip.const (c : ℝ) : Lip fun _ => c := ⟨_, .const c⟩
lemma Lip.fst : Lip fun p => p.1 := ⟨_, .prod_fst⟩
lemma Lip.snd : Lip fun p => p.2 := ⟨_, .prod_snd⟩
lemma Lip.add : Lip f → Lip g → Lip fun p => f p + g p := fun ⟨_, a⟩ ⟨_, b⟩ => ⟨_, a.add b⟩
lemma Lip.sub : Lip f → Lip g → Lip fun p => f p - g p := fun ⟨_, a⟩ ⟨_, b⟩ => ⟨_, a.sub b⟩
lemma Lip.neg : Lip f → Lip fun p => -f p := fun ⟨_, a⟩ => ⟨_, a.neg⟩
lemma Lip.max : Lip f → Lip g → Lip fun p => max (f p) (g p) := fun ⟨_, a⟩ ⟨_, b⟩ => ⟨_, a.max b⟩
lemma Lip.min : Lip f → Lip g → Lip fun p => min (f p) (g p) := fun ⟨_, a⟩ ⟨_, b⟩ => ⟨_, a.min b⟩
lemma Lip.comp {h : ℝ × ℝ → ℝ} : Lip h → Lip f → Lip g → Lip fun p => h (f p, g p) :=
  fun ⟨_, c⟩ ⟨_, a⟩ ⟨_, b⟩ => ⟨_, c.comp (a.prodMk b)⟩
lemma Lip.sum {f : ℕ → ℝ × ℝ → ℝ} (h : ∀ i, Lip (f i)) (n) : Lip fun p => ∑ i ∈ range n, f i p := by
  induction n with
  --> ⊢ Lip fun p => ∑ i ∈ range 0, f i p
  | zero => exact Lip.const 0
  --> ih : Lip fun p => ∑ i ∈ range n, f i p  ⊢ Lip fun p => ∑ i ∈ range (n + 1), f i p
  | succ n ih => simpa only [sum_range_succ] using ih.add (h n)
end

def clamp (X : ℕ → ℝ) (i : ℕ) (s : ℝ) : ℝ := max (X i) (min (X (i + 1)) s)

lemma Lip.clamped {f : ℝ × ℝ → ℝ} (hf : ContDiff ℝ 1 f) (X Y i j) : Lip fun p => f (clamp X i p.1, clamp Y j p.2) := by
  obtain ⟨K, hK⟩ := (hf.locallyLipschitz.locallyLipschitzOn (s := Set.Icc (X i) (X i ⊔ X (i + 1)) ×ˢ
    Set.Icc (Y j) (Y j ⊔ Y (j + 1)))).exists_lipschitzOnWith_of_compact (isCompact_Icc.prod isCompact_Icc)
  --> K : NNReal
  --> hK : LipschitzOnWith K f (Set.Icc (X i) (Max.max (X i) (X (i + 1))) ×ˢ Set.Icc (Y j) (Max.max (Y j) (Y (j + 1))))
  obtain ⟨_, a⟩ : Lip fun p => clamp X i p.1 := (Lip.const _).max ((Lip.const _).min .fst)
  obtain ⟨_, b⟩ : Lip fun p => clamp Y j p.2 := (Lip.const _).max ((Lip.const _).min .snd)
  have mem (X i s) : clamp X i s ∈ Set.Icc (X i) (X i ⊔ X (i + 1)) := ⟨le_max_left .., max_le_max le_rfl (min_le_left ..)⟩
  exact ⟨_, lipschitzOnWith_univ.1 (hK.comp (a.prodMk b).lipschitzOnWith fun p _ => ⟨mem .., mem ..⟩)⟩

/-- Joins functions on consecutive intervals. -/
def glue (X : ℕ → ℝ) (M : ℕ) (g : ℕ → ℝ → ℝ) (s : ℝ) : ℝ := ∑ i ∈ range M, (g i (clamp X i s) - g i (X (i + 1)))

lemma clamp_right {X M} (h : Mesh X M) {i j s} (hij : i < j) (hj : j ≤ M) (hs : X j ≤ s) : clamp X i s = X (i + 1) := by
  rw [clamp, min_eq_left ((h.le hij hj).trans hs), max_eq_right (h.lt i (by omega)).le]

lemma glue_zero {X M} (h : Mesh X M) (g) {s} (hs : X M ≤ s) : glue X M g s = 0 :=
  sum_eq_zero fun i hi => by rw [clamp_right h (mem_range.1 hi) le_rfl hs, sub_self]

lemma glue_eq {X M} (h : Mesh X M) {g : ℕ → ℝ → ℝ} (h1 : ∀ i < M, g i (X (i + 1)) = g (i + 1) (X (i + 1)))
    (h2 : g M (X M) = 0) {i s} (hi : i < M) (hs : s ∈ Set.Icc (X i) (X (i + 1))) : glue X M g s = g i s := by
  have key (m) (h3 : i + 1 ≤ m) (h4 : m ≤ M) : glue X m g s = g i s - g m (X m) := by
    induction m, h3 using Nat.le_induction with
    | base =>
      --> h4 : i + 1 ≤ M  ⊢ glue X (i + 1) g s = g i s - g (i + 1) (X (i + 1))
      rw [glue, sum_range_succ, sum_eq_zero fun j hj => by rw [clamp_right h (mem_range.1 hj) hi.le hs.1, sub_self],
        clamp, min_eq_right hs.2, max_eq_right hs.1, h1 i hi, zero_add]
    | succ m hm ih =>
      --> hm : i + 1 ≤ m;  ih : m ≤ M → glue X m g s = g i s - g m (X m);  h4 : m + 1 ≤ M
      --> ⊢ glue X (m + 1) g s = g i s - g (m + 1) (X (m + 1))
      rw [glue, sum_range_succ, ← glue, ih (by omega), clamp,
        max_eq_left ((min_le_right ..).trans (hs.2.trans (h.le hm (by omega)))), h1 m h4]
      --> ⊢ g i s - g m (X m) + (g m (X m) - g (m + 1) (X (m + 1))) = g i s - g (m + 1) (X (m + 1))
      ring
  rw [key M hi le_rfl, h2, sub_zero]

lemma Mesh.cover {X M} (h : Mesh X M) {s} (hs : 0 ≤ s) : X M ≤ s ∨ ∃ i < M, s ∈ Set.Icc (X i) (X (i + 1)) := by
  have h0 := h.zero
  --> h0 : X 0 = 0
  clear h
  induction M with
  --> ⊢ X 0 ≤ s ∨ ∃ i < 0, s ∈ Set.Icc (X i) (X (i + 1))
  | zero => exact .inl (h0.trans_le hs)
  | succ M ih =>
    --> ih : X M ≤ s ∨ ∃ i < M, s ∈ Set.Icc (X i) (X (i + 1))
    --> ⊢ X (M + 1) ≤ s ∨ ∃ i < M + 1, s ∈ Set.Icc (X i) (X (i + 1))
    rcases ih with h | ⟨i, hi, h⟩
    --> h : X M ≤ s
    · exact (le_total (X (M + 1)) s).imp_right fun h' => ⟨M, by omega, h, h'⟩
    --> i : ℕ;  hi : i < M;  h : s ∈ Set.Icc (X i) (X (i + 1))
    · exact .inr ⟨i, by omega, h⟩

def loc (m i : ℕ) (s : ℝ) : ℝ := (s - mid m i) / rad m i * rinv (1 + bend m i * ((s - mid m i) / rad m i))

lemma loc_chart (M : MeshFacts) {m i x} (hm : m < 2) (hi : i < cells m) (hx : |x| ≤ 1) : loc m i (chart m i x) = x := by
  have o := om_pos M hm hi hx
  --> o : 0 < 1 - bend m i * x
  have := om_pos M hm hi (x := -x) (by simpa using hx)
  --> this : 0 < 1 - bend m i * -x
  rw [loc, chart_eq M hm hi hx, add_sub_cancel_left, mul_div_cancel_left₀ _ (rad_pos M hm hi).ne',
    show 1 + bend m i * (x / (1 - bend m i * x)) = 1 / (1 - bend m i * x) by field_simp; /-> ⊢ 1 - bend m i * x + bend m i * x = 1 -/ ring,
    rinv_eq (one_div_lt_one_div_of_lt o (by linarith)), one_div, inv_inv, div_mul_cancel₀ _ o.ne']

def hat (m i c : ℕ) (s : ℝ) : ℝ := (if c < deg m i - 1 then rescale m i c else 0) * ((1 - bend m i * loc m i s) * Bf c (loc m i s))

/-- The piece on interval `i` of the continuous finite element function with the coefficients `B`. -/
def piece (m i : ℕ) (B : ℕ → ℝ) (s : ℝ) : ℝ := ∑ c ∈ range (deg m i), B (slot i c) * hat m i c s

def patch (k i j : ℕ) (p : ℝ × ℝ) : ℝ := piece 0 i (fun g => piece k j (shared k g) p.2) p.1

lemma patch_t (k i j s t) : patch k i j (s, t) = piece k j (fun h => piece 0 i (shared k · h) s) t := by
  simp only [patch, piece, sum_mul]
  --> ⊢ ∑ x ∈ range (deg 0 i), ∑ i_1 ∈ range (deg k j), shared k (slot i x) (slot j i_1) * hat k j i_1 t * hat 0 i x s = ∑ x ∈ range (deg k j), ∑ i_1 ∈ range (deg 0 i), shared k (slot i i_1) (slot j x) * hat 0 i i_1 s * hat k j x t
  rw [sum_comm]; /-> ⊢ ∑ y ∈ range (deg k j), ∑ x ∈ range (deg 0 i), shared k (slot i x) (slot j y) * hat k j y t * hat 0 i x s = … -/ exact sum_congr rfl fun _ _ => sum_congr rfl fun _ _ => mul_right_comm ..

lemma patch_smooth (k i j) : ContDiff ℝ 1 (patch k i j) := by
  have h (n) : (ContDiff ℝ 1 fun x => P n x) ∧ ContDiff ℝ 1 fun x => D n x := by
    induction n with
    --> ⊢ (ContDiff ℝ 1 fun x => (P 0) x) ∧ ContDiff ℝ 1 fun x => (D 0) x
    | zero => exact ⟨contDiff_const, contDiff_const⟩
    | succ n ih =>
      --> ih : (ContDiff ℝ 1 fun x => (P n) x) ∧ ContDiff ℝ 1 fun x => (D n) x
      --> ⊢ (ContDiff ℝ 1 fun x => (P (n + 1)) x) ∧ ContDiff ℝ 1 fun x => (D (n + 1)) x
      simp only [P_succ, D_succ]
      --> ⊢ (ContDiff ℝ 1 fun x => x * (P n) x - (1 - x ^ 2) * (D n) x / (↑n + 1)) ∧ ContDiff ℝ 1 fun x => (↑n + 1) * (P n) x + x * (D n) x
      exact ⟨(contDiff_id.mul ih.1).sub (((contDiff_const.sub (contDiff_id.pow 2)).mul ih.2).div_const _),
        (contDiff_const.mul ih.1).add (contDiff_id.mul ih.2)⟩
  have (c : ℕ) : ContDiff ℝ 1 (Bf c) := by
    unfold Bf; split_ifs
    --> h✝ : c < 2  ⊢ ContDiff ℝ 1 fun x => (1 + (2 * ↑c - 1) * x) / 2
    exacts [by fun_prop, (h _).1.sub (h _).1]
  unfold patch piece hat loc; fun_prop

lemma shared_symm (g h) : shared 0 g h = shared 0 h g := by simp [shared, or_comm, max_comm, min_comm]

/-- The trial function in a sector. -/
def quilt (k : ℕ) (p : ℝ × ℝ) : ℝ :=
  glue (node 0) (cells 0) (fun i s => glue (node k) (cells k) (fun j t => patch k i j (s, t)) p.2) p.1

/-- The trial function. -/
def trial (p : ℝ × ℝ) : ℝ :=
  quilt 1 (max (max p.1 p.2) 0 - max (min p.1 p.2) 0, max (min p.1 p.2) 0) +
  quilt 1 (max (-min p.1 p.2) 0 - max (-max p.1 p.2) 0, max (-max p.1 p.2) 0) +
  quilt 0 (max (max p.1 p.2) 0, max (-min p.1 p.2) 0) -
  quilt 1 (max (max p.1 p.2) 0, 0) - quilt 1 (max (-min p.1 p.2) 0, 0)

section
variable (M : MeshFacts)
include M

lemma quilt_lip (k) (hk : k < 2) : Lip (quilt k) := by
  let q (i j : ℕ) (p : ℝ × ℝ) := patch k i j (clamp (node 0) i p.1, clamp (node k) j p.2)
  have hq (i j) : Lip (q i j) := .clamped (patch_smooth k i j) ..
  have : quilt k = fun p => ∑ i ∈ range (cells 0), ∑ j ∈ range (cells k), (q i j p - q i j (p.1, node k (cells k)) -
      (q i j (node 0 (cells 0), p.2) - q i j (node 0 (cells 0), node k (cells k)))) := by
    ext p
    --> p : ℝ × ℝ  ⊢ quilt k p = …
    rw [quilt, glue]
    --> ⊢ ∑ i ∈ range (cells 0), (glue (node k) (cells k) (fun j t => patch k i j (clamp (node 0) i p.1, t)) p.2 - glue (node k) (cells k) (fun j t => patch k i j (node 0 (i + 1), t)) p.2) = …
    refine sum_congr rfl fun i hi => ?_
    --> i : ℕ;  hi : i ∈ range (cells 0)
    --> ⊢ glue (node k) (cells k) (fun j t => patch k i j (clamp (node 0) i p.1, t)) p.2 - glue (node k) (cells k) (fun j t => patch k i j (node 0 (i + 1), t)) p.2 = ∑ j ∈ range (cells k), (q i j p - q i j (p.1, node k (cells k)) - (q i j (node 0 (cells 0), p.2) - q i j (node 0 (cells 0), node k (cells k))))
    simp only [glue, ← sum_sub_distrib]
    --> ⊢ ∑ x ∈ range (cells k), (patch k i x (clamp (node 0) i p.1, clamp (node k) x p.2) - patch k i x (clamp (node 0) i p.1, node k (x + 1)) - (patch k i x (node 0 (i + 1), clamp (node k) x p.2) - patch k i x (node 0 (i + 1), node k (x + 1)))) = …
    refine sum_congr rfl fun j hj => ?_
    --> j : ℕ;  hj : j ∈ range (cells k)
    --> ⊢ patch k i j (clamp (node 0) i p.1, clamp (node k) j p.2) - patch k i j (clamp (node 0) i p.1, node k (j + 1)) - (patch k i j (node 0 (i + 1), clamp (node k) j p.2) - patch k i j (node 0 (i + 1), node k (j + 1))) = … - …
    simp only [q, clamp_right (M.mesh 0) (mem_range.1 hi) le_rfl le_rfl, clamp_right (M.mesh k) (mem_range.1 hj) le_rfl le_rfl]
  rw [this]
  --> ⊢ Lip fun p => ∑ i ∈ range (cells 0), ∑ j ∈ range (cells k), (q i j p - q i j (p.1, node k (cells k)) - (q i j (node 0 (cells 0), p.2) - q i j (node 0 (cells 0), node k (cells k))))
  exact .sum (fun i => .sum (fun j => ((hq i j).sub ((hq i j).comp .fst (.const _))).sub
    (((hq i j).comp (.const _) .snd).sub (.const _))) _) _

lemma trial_lip : Lip trial := by
  have a := (Lip.fst.max .snd).max (.const 0)
  --> a : Lip fun p => max (max p.1 p.2) 0
  have b := (Lip.fst.min .snd).max (.const 0)
  --> b : Lip fun p => max (min p.1 p.2) 0
  have c := (Lip.fst.min .snd).neg.max (.const 0)
  --> c : Lip fun p => max (-min p.1 p.2) 0
  have d := (Lip.fst.max .snd).neg.max (.const 0)
  --> d : Lip fun p => max (-max p.1 p.2) 0
  have q := quilt_lip M
  --> q : ∀ k < 2, Lip (quilt k)
  exact (((((q 1 one_lt_two).comp (a.sub b) b).add ((q 1 one_lt_two).comp (c.sub d) d)).add ((q 0 two_pos).comp a c)).sub
    ((q 1 one_lt_two).comp a (.const 0))).sub ((q 1 one_lt_two).comp c (.const 0))

lemma quilt_zero {k} (hk : k < 2) {p : ℝ × ℝ} (h : node 0 (cells 0) ≤ p.1 ∨ node k (cells k) ≤ p.2) : quilt k p = 0 := by
  rcases h with h | h
  --> h : node 0 (cells 0) ≤ p.1
  · exact glue_zero (M.mesh 0) _ h
  --> h : node k (cells k) ≤ p.2
  · simp only [quilt, glue_zero (M.mesh k) _ h]; /-> ⊢ glue (node 0) (cells 0) (fun i s => 0) p.1 = 0 -/ simp [glue]

lemma piece_ends {m i} (hm : m < 2) (hi : i < cells m) (B) :
    piece m i B (node m i) = B (i * maxP) ∧ piece m i B (node m (i + 1)) = B ((i + 1) * maxP) := by
  have o0 := om_pos M hm hi (x := -1) (by simp)
  --> o0 : 0 < 1 - bend m i * -1
  have o1 := om_pos M hm hi (x := 1) (by simp)
  --> o1 : 0 < 1 - bend m i * 1
  obtain ⟨q, hq⟩ : ∃ q, deg m i = q + 1 + 2 := Nat.exists_eq_add_of_le' ((M.nodes m hm).2.2 i hi).2.1
  rw [← (chart_ends M hm hi).1, ← (chart_ends M hm hi).2]
  --> ⊢ piece m i B (chart m i (-1)) = B (i * maxP) ∧ piece m i B (chart m i 1) = B ((i + 1) * maxP)
  simp only [piece, hat, loc_chart M hm hi (x := -1) (by simp), loc_chart M hm hi (x := 1) (by simp), hq]
  --> ⊢ ∑ x ∈ range (q + 1 + 2), B (slot i x) * ((if x < q + 1 + 2 - 1 then rescale m i x else 0) * ((1 - bend m i * -1) * Bf x (-1))) = B (i * maxP) ∧ ∑ x ∈ range (q + 1 + 2), B (slot i x) * ((if x < q + 1 + 2 - 1 then rescale m i x else 0) * ((1 - bend m i * 1) * Bf x 1)) = B ((i + 1) * maxP)
  rw [sum_two, sum_two]
  simp only [mul_neg, mul_one, sub_neg_eq_add] at o0 o1
  --> o0 : 0 < 1 + bend m i;  o1 : 0 < 1 - bend m i  ⊢ (long)
  norm_num [Bf, slot, rescale, taper, P_one, P_neg_one, pow_add, show ∀ x : ℕ, ¬x + 2 ≤ 1 by omega, o0.ne', o1.ne']

lemma glue_pieces {m i s} (hm : m < 2) (hi : i < cells m) (hs : s ∈ Set.Icc (node m i) (node m (i + 1))) {B : ℕ → ℝ}
    (hB : ∀ g, cells m * maxP ≤ g → B g = 0) : glue (node m) (cells m) (fun i s => piece m i B s) s = piece m i B s := by
  have out (s) : piece m (cells m) B s = 0 := sum_eq_zero fun c _ => by
    --> hs : s✝ ∈ Set.Icc (node m i) (node m (i + 1));  c : ℕ;  x✝ : c ∈ range (deg m (cells m))
    --> ⊢ B (slot (cells m) c) * hat m (cells m) c s = 0
    rw [hB _ (by unfold slot; split_ifs <;> nlinarith [Nat.zero_le (c * maxP)]), zero_mul]
  refine glue_eq (g := fun i s => piece m i B s) (M.mesh m) (fun i hi => ?_) (out _) hi hs
  --> hi✝ : i✝ < cells m;  hs : s ∈ Set.Icc (node m i✝) (node m (i✝ + 1))
  --> ⊢ piece m i B (node m (i + 1)) = piece m (i + 1) B (node m (i + 1))
  rw [(piece_ends M hm hi B).2]
  --> ⊢ B ((i + 1) * maxP) = piece m (i + 1) B (node m (i + 1))
  rcases (Nat.succ_le_of_lt hi).lt_or_eq with h | (h : i + 1 = _)
  --> h : i.succ < cells m
  · exact (piece_ends M hm h B).1.symm
  --> h : i + 1 = cells m
  · rw [h, out, hB _ le_rfl]

lemma quilt_eq {k i j s t} (hk : k < 2) (hi : i < cells 0) (hj : j < cells k)
    (hs : s ∈ Set.Icc (node 0 i) (node 0 (i + 1))) (ht : t ∈ Set.Icc (node k j) (node k (j + 1))) :
    quilt k (s, t) = patch k i j (s, t) := by
  have inner (i s) : glue (node k) (cells k) (fun j t => patch k i j (s, t)) t = patch k i j (s, t) := by
    simp only [patch_t]; /-> ⊢ glue (node k) (cells k) (fun j t => piece k j (fun h => piece 0 i (fun x => shared k x h) s) t) t = piece k j (fun h => piece 0 i (fun x => shared k x h) s) t -/ exact glue_pieces M hk hj ht fun h hh => by simp [piece, shared, hh]
  simp only [quilt, inner]
  --> ⊢ glue (node 0) (cells 0) (fun i s => patch k i j (s, t)) s = patch k i j (s, t)
  simp only [patch]
  --> ⊢ glue (node 0) (cells 0) (fun i s => piece 0 i (fun g => piece k j (shared k g) t) s) s = piece 0 i (fun g => piece k j (shared k g) t) s
  exact glue_pieces M two_pos hi hs fun g hg => by simp [piece, shared, hg]

lemma quilt_axes {s} (hs : 0 ≤ s) : quilt 0 (s, 0) = quilt 1 (s, 0) ∧ quilt 0 (0, s) = quilt 1 (s, 0) := by
  rcases (M.mesh 0).cover hs with h | ⟨i, hi, h⟩
  --> h : node 0 (cells 0) ≤ s
  · simp only [quilt_zero M two_pos (p := (s, 0)) (.inl h), quilt_zero M one_lt_two (p := (s, 0)) (.inl h),
      quilt_zero M two_pos (p := (0, s)) (.inr h), and_self]
  --> i : ℕ;  hi : i < cells 0;  h : s ∈ Set.Icc (node 0 i) (node 0 (i + 1))
  have first (m) (hm : m < 2) : 0 < cells m ∧ (0:ℝ) ∈ Set.Icc (node m 0) (node m (0 + 1)) ∧ ∀ B, piece m 0 B 0 = B 0 := by
    obtain ⟨c, n0, n1⟩ := M.nodes m hm
    --> c : 0 < cells m;  n0 : node m 0 = 0
    --> n1 : ∀ i < cells m, node m i < node m (i + 1) ∧ 3 ≤ deg m i ∧ deg m i ≤ maxP
    exact ⟨c, ⟨n0.le, n0.ge.trans (n1 0 c).1.le⟩, fun B => by simpa [n0] using (piece_ends M hm c B).1⟩
  obtain ⟨c0, z0, e0⟩ := first 0 two_pos
  --> c0 : 0 < cells 0;  z0 : 0 ∈ Set.Icc (node 0 0) (node 0 (0 + 1))
  --> e0 : ∀ (B : ℕ → ℝ), piece 0 0 B 0 = B 0
  obtain ⟨c1, z1, e1⟩ := first 1 one_lt_two
  --> c1 : 0 < cells 1;  z1 : 0 ∈ Set.Icc (node 1 0) (node 1 (0 + 1))
  --> e1 : ∀ (B : ℕ → ℝ), piece 1 0 B 0 = B 0
  have : maxP ≠ 0 := by have := ((M.nodes 0 two_pos).2.2 i hi).2; /-> this : 3 ≤ deg 0 i ∧ deg 0 i ≤ maxP -/ omega
  rw [quilt_eq M two_pos hi c0 h z0, quilt_eq M one_lt_two hi c1 h z1, quilt_eq M two_pos c0 hi z0 h, patch_t 0 0]
  --> ⊢ patch 0 i 0 (s, 0) = patch 1 i 0 (s, 0) ∧ piece 0 i (fun h => piece 0 0 (fun x => shared 0 x h) 0) s = patch 1 i 0 (s, 0)
  simp only [patch, e0, e1]
  --> ⊢ piece 0 i (fun g => shared 0 g 0) s = piece 0 i (fun g => shared 1 g 0) s ∧ piece 0 i (fun h => shared 0 0 h) s = piece 0 i (fun g => shared 1 g 0) s
  constructor <;> congr 1 <;> ext g <;> simp [shared, this, c0.ne', c1.ne']

lemma trial_sector (i) {s t : ℝ} (hs : 0 ≤ s) (ht : 0 ≤ t) : trial (sector i (s, t)) = quilt (kind i) (s, t) := by
  have hst := add_nonneg hs ht
  --> hst : 0 ≤ s + t
  have symm (x y) : trial (x, y) = trial (y, x) := by simp only [trial, max_comm x y, min_comm x y]
  have a : trial (s + t, t) = quilt 1 (s, t) := by
    simp [trial, hs, ht, hst, -neg_add_rev, (quilt_axes M hst).1]
  have b : trial (-s + -t, -t) = quilt 1 (s, t) := by
    rw [← neg_add]; simp [trial, hs, ht, hst, -neg_add_rev, (quilt_axes M hst).2]; /-> ⊢ quilt 1 (0, 0) + quilt 1 (s, t) + quilt 1 (s + t, 0) - quilt 1 (0, 0) - quilt 1 (s + t, 0) = quilt 1 (s, t) -/ ring
  have c : trial (s, -t) = quilt 0 (s, t) := by
    simp [trial, hs, ht, show -t ≤ s by linarith]; /-> ⊢ quilt 1 (s, 0) + quilt 1 (t, 0) + quilt 0 (s, t) - quilt 1 (s, 0) - quilt 1 (t, 0) = quilt 0 (s, t) -/ ring
  fin_cases i <;> simp [sector, kind] <;> first | assumption | (rw [symm]; assumption)

lemma trial_support : HasCompactSupport trial := by
  refine .intro (isCompact_iUnion fun i => (isCompact_Icc (a := (0, 0))
    (b := (node 0 (cells 0), node (kind i) (cells (kind i))))).image (sector i).continuous) fun p hp => ?_
  --> p : ℝ × ℝ
  --> hp : p ∉ ⋃ i, ⇑(sector i) '' Set.Icc (0, 0) (node 0 (cells 0), node (kind i) (cells (kind i)))
  --> ⊢ trial p = 0
  obtain ⟨i, h1, h2⟩ : ∃ i, 0 ≤ ((sector i).symm p).1 ∧ 0 ≤ ((sector i).symm p).2 := by
    simp [Fin.exists_fin_succ, sector]; /-> ⊢ p.2 ≤ p.1 ∧ 0 ≤ p.2 ∨ p.1 ≤ p.2 ∧ 0 ≤ p.1 ∨ p.1 ≤ p.2 ∧ p.2 ≤ 0 ∨ p.2 ≤ p.1 ∧ p.1 ≤ 0 ∨ 0 ≤ p.1 ∧ p.2 ≤ 0 ∨ 0 ≤ p.2 ∧ p.1 ≤ 0 -/ grind
  rw [← (sector i).apply_symm_apply p]
  --> ⊢ trial ((sector i) ((sector i).symm p)) = 0
  refine (trial_sector M i h1 h2).trans (quilt_zero M (by fin_cases i <;> simp [kind]) ?_)
  --> ⊢ node 0 (cells 0) ≤ (((sector i).symm p).1, ((sector i).symm p).2).1 ∨ node (kind i) (cells (kind i)) ≤ (((sector i).symm p).1, ((sector i).symm p).2).2
  by_contra! h
  --> h : (((sector i).symm p).1, ((sector i).symm p).2).1 < node 0 (cells 0) ∧ (((sector i).symm p).1, ((sector i).symm p).2).2 < node (kind i) (cells (kind i))
  --> ⊢ False
  exact hp (Set.mem_iUnion.2 ⟨i, (sector i).symm p, ⟨⟨h1, h2⟩, h.1.le, h.2.le⟩, by simp⟩)

variable (U : UpperFacts)
include U

lemma patch_energy {k i j} (hk : k < 2) (hi : i < cells 0) (hj : j < cells k) :
    ∫ p in rect (node 0 i) (node 0 (i + 1)) (node k j) (node k (j + 1)), dens k (pairCharge k) upper (patch k i j) p ≤
      if k = 0 ∧ i < j then excess k j i else excess k i j := by
  wlog h : ¬(k = 0 ∧ i < j) generalizing i j
  --> this : ∀ {i j : ℕ}, i < cells 0 → j < cells k → ¬(k = 0 ∧ i < j) → ∫ (p : ℝ × ℝ) in rect (node 0 i) (node 0 (i + 1)) (node k j) (node k (j + 1)), dens k (pairCharge k) upper (patch k i j) p ≤ if k = 0 ∧ i < j then excess k j i else excess k i j
  --> h : ¬¬(k = 0 ∧ i < j)
  · obtain ⟨rfl, hij⟩ := not_not.1 h
    --> hij : i < j;  hk : 0 < 2;  hj : j < cells 0
    --> this : ∀ {i j : ℕ}, i < cells 0 → j < cells 0 → ¬(0 = 0 ∧ i < j) → ∫ (p : ℝ × ℝ) in rect (node 0 i) (node 0 (i + 1)) (node 0 j) (node 0 (j + 1)), dens 0 (pairCharge 0) upper (patch 0 i j) p ≤ if 0 = 0 ∧ i < j then excess 0 j i else excess 0 i j
    --> h : ¬¬(0 = 0 ∧ i < j)
    --> ⊢ ∫ (p : ℝ × ℝ) in rect (node 0 i) (node 0 (i + 1)) (node 0 j) (node 0 (j + 1)), dens 0 (pairCharge 0) upper (patch 0 i j) p ≤ if 0 = 0 ∧ i < j then excess 0 j i else excess 0 i j
    have e : patch 0 i j = fun p => patch 0 j i p.swap := by
      ext ⟨s, t⟩
      --> s t : ℝ  ⊢ patch 0 i j (s, t) = patch 0 j i (s, t).swap
      rw [patch_t, patch]
      --> ⊢ piece 0 j (fun h => piece 0 i (fun x => shared 0 x h) s) t = piece 0 j (fun g => piece 0 i (shared 0 g) (s, t).swap.2) (s, t).swap.1
      exact congrArg (piece 0 j · t) (funext fun h => congrArg (piece 0 i · s) (funext fun g => shared_symm g h))
    simpa [e, dens_swap, integral_rect_swap, hij, hij.not_gt] using this hj hi (by omega)
  --> h : ¬(k = 0 ∧ i < j)
  rw [if_neg h]
  --> ⊢ … ≤ excess k i j
  refine piece_energy M U hk hi hj h (patch_smooth k i j) fun x y hx hy => ?_
  --> x y : ℝ;  hx : |x| ≤ 1;  hy : |y| ≤ 1
  --> ⊢ patch k i j (place k i j (x, y)) = (1 - bend k j * y) * ((1 - bend 0 i * x) * ∑ c ∈ range (deg 0 i), (∑ d ∈ range (deg k j), coef k i j c d * Bf d y) * Bf c x)
  simp only [patch, piece, hat, place, loc_chart M two_pos hi hx, loc_chart M hk hj hy, sum_mul, mul_sum]
  --> ⊢ ∑ x_1 ∈ range (deg 0 i), ∑ i_1 ∈ range (deg k j), shared k (slot i x_1) (slot j i_1) * ((if i_1 < deg k j - 1 then rescale k j i_1 else 0) * ((1 - bend k j * y) * Bf i_1 y)) * ((if x_1 < deg 0 i - 1 then rescale 0 i x_1 else 0) * ((1 - bend 0 i * x) * Bf x_1 x)) = ∑ x_1 ∈ range (deg 0 i), ∑ i_1 ∈ range (deg k j), (1 - bend k j * y) * ((1 - bend 0 i * x) * (coef k i j x_1 i_1 * Bf i_1 y * Bf x_1 x))
  refine sum_congr rfl fun c _ => sum_congr rfl fun d _ => ?_
  --> c : ℕ;  x✝¹ : c ∈ range (deg 0 i);  d : ℕ;  x✝ : d ∈ range (deg k j)
  --> ⊢ shared k (slot i c) (slot j d) * ((if d < deg k j - 1 then rescale k j d else 0) * ((1 - bend k j * y) * Bf d y)) * ((if c < deg 0 i - 1 then rescale 0 i c else 0) * ((1 - bend 0 i * x) * Bf c x)) = (1 - bend k j * y) * ((1 - bend 0 i * x) * (coef k i j c d * Bf d y * Bf c x))
  rw [coef, if_neg h, coefAt]
  --> ⊢ … = (1 - bend k j * y) * ((1 - bend 0 i * x) * ((if c < deg 0 i - 1 ∧ d < deg k j - 1 then shared k (slot i c) (slot j d) * rescale k j d * rescale 0 i c else 0) * Bf d y * Bf c x))
  split_ifs <;> first | omega | ring

lemma sector_energy (n : Fin 6) :
    ∫ p in Quad, dens (kind n) (pairCharge (kind n)) upper (trial ∘ sector n) p ≤ sectorExcess (kind n) := by
  have hk : kind n < 2 := by fin_cases n <;> simp [kind]
  obtain ⟨K, hK⟩ := trial_lip M
  --> K : NNReal;  hK : LipschitzWith K trial
  have int : Integrable (dens (kind n) (pairCharge (kind n)) upper (trial ∘ sector n)) :=
    (jet_limit (hK.comp (sector n).lipschitz) ((trial_support M).comp_homeomorph (sector n).toHomeomorph)
      (fun q => (q.2.2 (1, 0) ^ 2 + (q.2.2 (0, 1) - kind n * q.2.2 (1, 0)) ^ 2) / 2 +
        (Vgap (pairCharge (kind n)) q.1 - upper) * q.2.1 ^ 2) (by unfold Vgap; fun_prop) (by simp)).1
  have same {g p} (h : trial ∘ sector n =ᶠ[nhds p] g) (k z E) : dens k z E (trial ∘ sector n) p = dens k z E g p := by
    rw [dens, dens, h.fderiv_eq, h.eq_of_nhds]
  have near {p} (hp : p ∈ Quad) : trial ∘ sector n =ᶠ[nhds p] quilt (kind n) :=
    Filter.mem_of_superset ((isOpen_Ioi.prod isOpen_Ioi).mem_nhds hp) fun q hq => trial_sector M n hq.1.le hq.2.le
  rw [setIntegral_eq_of_subset_of_forall_sdiff_eq_zero measurable_Quad (rect_subset (node 0 (cells 0)) (node (kind n) (cells (kind n)))),
    integral_grid (M.mesh 0) (M.mesh _ hk) int]
  --> ⊢ ∑ i ∈ range (cells 0), ∑ j ∈ range (cells (kind n)), ∫ (p : ℝ × ℝ) in rect (node 0 i) (node 0 (i + 1)) (node (kind n) j) (node (kind n) (j + 1)), … ≤ sectorExcess (kind n)
  · refine sum_le_sum fun i hi => sum_le_sum fun j hj => ?_
    --> i : ℕ;  hi : i ∈ range (cells 0);  j : ℕ;  hj : j ∈ range (cells (kind n))
    --> ⊢ … ≤ if kind n = 0 ∧ i < j then excess (kind n) j i else excess (kind n) i j
    rw [mem_range] at hi hj
    --> hi : i < cells 0;  hj : j < cells (kind n)
    refine le_of_eq_of_le ?_ (patch_energy M U hk hi hj)
    --> ⊢ … = ∫ (p : ℝ × ℝ) in rect (node 0 i) (node 0 (i + 1)) (node (kind n) j) (node (kind n) (j + 1)), dens (kind n) (pairCharge (kind n)) upper (patch (kind n) i j) p
    have ae (a b c d : ℝ) : Set.Ioo a b ×ˢ Set.Ioo c d =ᵐ[volume] rect a b c d :=
      Measure.set_prod_ae_eq Ioo_ae_eq_Ioc Ioo_ae_eq_Ioc
    simp only [← setIntegral_congr_set (ae ..)]
    --> ⊢ ∫ (p : ℝ × ℝ) in Set.Ioo (node 0 i) (node 0 (i + 1)) ×ˢ Set.Ioo (node (kind n) j) (node (kind n) (j + 1)), … = ∫ (p : ℝ × ℝ) in Set.Ioo (node 0 i) (node 0 (i + 1)) ×ˢ Set.Ioo (node (kind n) j) (node (kind n) (j + 1)), …
    refine setIntegral_congr_fun (measurableSet_Ioo.prod measurableSet_Ioo) fun p hp => same ?_ ..
    --> p : ℝ × ℝ
    --> hp : p ∈ Set.Ioo (node 0 i) (node 0 (i + 1)) ×ˢ Set.Ioo (node (kind n) j) (node (kind n) (j + 1))
    --> ⊢ trial ∘ ⇑(sector n) =ᶠ[nhds p] patch (kind n) i j
    refine (near ⟨((M.mesh 0).nonneg hi.le).trans_lt hp.1.1, ((M.mesh _ hk).nonneg hj.le).trans_lt hp.2.1⟩).trans ?_
    --> ⊢ quilt (kind n) =ᶠ[nhds p] patch (kind n) i j
    exact Filter.mem_of_superset ((isOpen_Ioo.prod isOpen_Ioo).mem_nhds hp) fun q hq =>
      quilt_eq M hk hi hj (Set.Ioo_subset_Icc_self hq.1) (Set.Ioo_subset_Icc_self hq.2)
  --> ⊢ ∀ x ∈ Quad \ rect 0 (node 0 (cells 0)) 0 (node (kind n) (cells (kind n))), dens (kind n) (pairCharge (kind n)) upper (trial ∘ ⇑(sector n)) x = 0
  · intro p hp
    --> p : ℝ × ℝ;  hp : p ∈ Quad \ rect 0 (node 0 (cells 0)) 0 (node (kind n) (cells (kind n)))
    --> ⊢ dens (kind n) (pairCharge (kind n)) upper (trial ∘ ⇑(sector n)) p = 0
    have : quilt (kind n) =ᶠ[nhds p] fun _ => 0 := by
      refine Filter.mem_of_superset (((isOpen_lt continuous_const continuous_fst).union
        (isOpen_lt continuous_const continuous_snd)).mem_nhds (?_ : node 0 (cells 0) < p.1 ∨ node (kind n) (cells (kind n)) < p.2))
        fun q hq => quilt_zero M hk (Or.imp le_of_lt le_of_lt hq)
      --> ⊢ node 0 (cells 0) < p.1 ∨ node (kind n) (cells (kind n)) < p.2
      by_contra! hn
      --> hn : p.1 ≤ node 0 (cells 0) ∧ p.2 ≤ node (kind n) (cells (kind n))  ⊢ False
      exact hp.2 ⟨⟨hp.1.1, hn.1⟩, hp.1.2, hn.2⟩
    --> this : quilt (kind n) =ᶠ[nhds p] fun x => 0
    rw [same ((near hp.1).trans this)]; /-> ⊢ dens (kind n) (pairCharge (kind n)) upper (fun x => 0) p = 0 -/ simp [dens]

theorem upper_bound : ¬Claim upper := by
  intro h
  --> h : Claim upper  ⊢ False
  obtain ⟨K, hK⟩ := trial_lip M
  --> K : NNReal;  hK : LipschitzWith K trial
  obtain ⟨h1, h2⟩ := claim_lipschitz h hK (trial_support M)
  --> h1 : Integrable (full upper trial) volume;  h2 : 0 ≤ ∫ (p : ℝ × ℝ), full upper trial p
  rw [integral_sectors h1] at h2
  --> h2 : 0 ≤ ∑ i, ∫ (p : ℝ × ℝ) in Quad, full upper trial ((sector i) p)
  simp only [full_sector] at h2
  --> h2 : 0 ≤ ∑ x, ∫ (p : ℝ × ℝ) in Quad, dens (kind x) (pairCharge (kind x)) upper (trial ∘ ⇑(sector x)) p
  have := h2.trans (sum_le_sum fun n _ => sector_energy M U n)
  --> this : 0 ≤ ∑ i, sectorExcess (kind i)
  simp [Fin.sum_univ_six, kind] at this
  --> this : 0 ≤ sectorExcess 1 + sectorExcess 1 + sectorExcess 1 + sectorExcess 1 + sectorExcess 0 + sectorExcess 0
  linarith [U.negative]

end
end FEM
end

lemma FEM.each_interval {n : ℕ} {m : ℕ → ℕ} {Q : ℕ → ℕ → Prop} (hm : ∀ f < n, m f < 2)
    (h : ∀ i < Numerics.manyI, ∀ f < n, Numerics.cells (m f) ≤ i ∨ Q f i) : ∀ f < n, ∀ i < Numerics.cells (m f), Q f i := by
  refine fun f hf i hi => (h i ?_ f hf).resolve_left hi.not_ge
  --> f : ℕ;  hf : f < n;  i : ℕ;  hi : i < Numerics.cells (m f)  ⊢ i < Numerics.manyI
  obtain e | e : m f = 0 ∨ m f = 1 := by have := hm f hf; /-> this : m f < 2 -/ omega
  all_goals rw [e] at hi; unfold Numerics.manyI; omega

theorem main : Facts → Claim (-2.238257824108379673355764924103763273766400998297507784193325773361134969456005721913247200872124551667944881925731160099795718333248265396763788075334334417424519150014204477503152845389234668326031276014084402005059991725350020421523392955462118) ∧ ¬Claim (-2.238257824108379673355764924103763273766400998297507784193325773361134969456005721913247200872124551667944881925731160099795718333248265396763788075334334417424519150014204477503152845389234668326031276014084402005059991725350020421523392946273117) := by
  rintro ⟨m1, m2, m3, m4, m5, m6, e1, m7, e2, u1, u2, e3, e4, e5, o1, o2, -⟩
  --> m1 : ∀ m < 2, 0 < Numerics.cells m ∧ Numerics.node m 0 = 0 ∧ ∀ i < Numerics.cells m, Numerics.node m i < Numerics.node m (i + 1) ∧ 3 ≤ Numerics.deg m i ∧ Numerics.deg m i ≤ Numerics.maxP
  --> m2 : ∀ i < Numerics.manyI, ∀ m < 2, Numerics.cells m ≤ i ∨ (Numerics.psd (Numerics.deg m i) fun n k => Numerics.legNorm n k - Numerics.gram m i n k) ∧ Numerics.psd (Numerics.deg m i) fun n k => Numerics.gram m i n k - (1 - 2 * Numerics.tiny) * Numerics.legNorm n k
  --> m3 : ∀ m < 2, ∀ i < Numerics.cells m, 0 ≤ Numerics.bend m i ∧ Numerics.bend m i ≤ Numerics.ratio m i ∧ Numerics.ratio m i ≤ 1 / 2 ∧ (Numerics.rad m i - Numerics.bend m i * Numerics.mid m i) ^ 2 + (Numerics.soft * Numerics.bend m i) ^ 2 ≤ Numerics.ratio m i ^ 2 * (Numerics.mid m i ^ 2 + Numerics.soft ^ 2)
  --> m4 : ∀ m < 2, ∀ i < Numerics.cells m, ∀ n < Numerics.deg m i + 1, 0 < Numerics.young m i n ∧ 0 ≤ Numerics.pen m i n ∧ ∑ k ∈ Finset.range (Numerics.deg m i + 1), Numerics.pairErr m i n k * (Numerics.young m i n / Numerics.young m i k) ≤ Numerics.pen m i n
  --> m5 : 0 ≤ Numerics.baseline ∧ ∀ m < 2, ∀ i < Numerics.cells m, 0 < Numerics.youngSplit m i ∧ 0 < Numerics.coercive m i ∧ 0 ≤ Numerics.hold m i ∧ 0 ≤ Numerics.theta m i ∧ Numerics.pen m i (Numerics.deg m i) + Numerics.hold m i - Numerics.least m ≤ Numerics.theta m i
  --> m6 : ∀ f < 3, ∀ i < Numerics.cells (f / 2), Numerics.spent (f / 2) i ≤ Numerics.stiff f i
  --> e1 : ∀ k < 2, ∀ i < Numerics.cells 0, ∀ j < Numerics.cells k, Numerics.misfit k (Numerics.chg k i j 0) (Numerics.chg k i j 1) (Numerics.chg k i j 2) (Numerics.level k i j) ≤ 0
  --> m7 : ∀ i < Numerics.manyI, ∀ f < 3, Numerics.cells (f / 2) ≤ i ∨ Numerics.psd (Numerics.dofs (f / 2) i) fun c d => Numerics.modal f i c d
  --> e2 : ∀ i < Numerics.manyI, ∀ f < 3, Numerics.cells (f / 2) ≤ i ∨ Numerics.psd (Numerics.dofs (f / 2) i) fun c d => Numerics.conversion f i c d
  --> u1 : ∀ k < 2, Numerics.misfit k (-Numerics.pairCharge k 0) (-Numerics.pairCharge k 1) (-Numerics.pairCharge k 2) (-Numerics.ceiling) ≤ 0
  --> u2 : 2 * Numerics.sectorExcess 0 + 4 * Numerics.sectorExcess 1 < 0
  --> e3 : ∀ k < 2, ∀ i < Numerics.cells 0, ∀ j < Numerics.cells k, k = 0 ∧ i < j ∨ ∀ b < Numerics.deg k j, ∀ a < Numerics.deg 0 i, Numerics.share k i j b a + Numerics.share (2 * k) j i a b ≤ Numerics.budget k i j b a
  --> e4 : ∀ j < Numerics.cells 1, ∀ b < Numerics.deg 1 j, Numerics.sigma 1 0 j b = 0
  --> e5 : ∀ b < Numerics.maxP, ∀ f < 3, ∀ i < Numerics.cells (f / 2), ∀ j < Numerics.cells (f % 2), Numerics.deg (f % 2) j ≤ b ∨ Numerics.psd (Numerics.dofs (f / 2) i) fun a c => Numerics.lineMatrix f i j b a c
  --> o1 : ∀ f < 3, ∀ j < Numerics.cells (f % 2), ∀ b < Numerics.deg (f % 2) j, Numerics.sigma f (Numerics.cells (f / 2)) j b = 0
  --> o2 : Numerics.lower ≤ -Numerics.tailPull 0 - Numerics.tailPull (Numerics.node 0 (Numerics.cells 0)) ∧ Numerics.lower ≤ -2 * Numerics.tailPull (Numerics.node 1 (Numerics.cells 1))
  have M : FEM.MeshFacts := ⟨m1, FEM.each_interval (by omega) m2, m3, m4, m5, m6, FEM.each_interval (by omega) m7⟩
  exact ⟨FEM.lower_bound M ⟨e1, FEM.each_interval (by omega) e2, e3, e4, e5⟩ ⟨o1, o2⟩, FEM.upper_bound M ⟨u1, u2⟩⟩
```
